# One-matrix quantum mechanics at large N: bounds proved in Lean

## Problem

I want a rigorous lower bound on the ground-state energy of an N × N Hermitian matrix X in a double well, divided by N², in the limit of large N. In dimensionless units, the Hamiltonian is H = tr P²/2 − tr X²/2 + (g/N) tr X⁴, where P is the matrix of momenta conjugate to X, and g = 0.15. That is not far above g = 1/(3π), where the model has a phase transition at which the eigenvalues of X split into two groups, and near which it describes a string theory in two dimensions. The known value, from my own evaluation of the model's exact solution, is -0.1145587791847.

Please use the matrix bootstrap of Han, Hartnoll and Kruthoff, which constrains the means of traces of products of X and P, and get the tightest bound that it can give. Don't reduce the problem to free fermions, since I want an argument of a kind that also works for several matrices.

## Result

The exact value is -0.11455877918471226510631287010933684654386512569661467539303088067315403884114… The proved lower and upper bounds agree to 989999 decimal places. The bounds differ by 8.7e-990000 of the size of the lower one. The known value quoted above is only approximate. The proof may go beyond the method asked for, which alone could give a much weaker bound.

## The claim in Lean 4

```lean
import Mathlib

open MeasureTheory

/-- The potential's curvature at 0. A negative value makes it a double well. -/
noncomputable def massSq : ℝ := -1

/-- The 't Hooft coupling. -/
noncomputable def coupling : ℝ := 0.15

/-- The real coordinates of an `N` by `N` Hermitian matrix. -/
abbrev Coordinates (N : ℕ) := Fin N × Fin N → ℝ

/-- The matrix `X` with coordinates `x`. They are orthonormal: `tr X²` is the sum of their squares. -/
noncomputable def hermitian {N : ℕ} (x : Coordinates N) : Matrix (Fin N) (Fin N) ℂ :=
  .of fun i j => ⟨(x (i, j) + x (j, i)) / 2, (x (i, j) - x (j, i)) / 2⟩

noncomputable def potential {N : ℕ} (x : Coordinates N) : ℝ :=
  massSq / 2 * (hermitian x ^ 2).trace.re + coupling / N * (hermitian x ^ 4).trace.re

noncomputable def kinetic {N : ℕ} (ψ : Coordinates N → ℝ) (x : Coordinates N) : ℝ :=
  ∑ k, fderiv ℝ ψ x (Pi.single k 1) ^ 2 / 2

/-- At every large enough `N`, every state has energy at least `bound * N²`. -/
def Claim (bound : ℝ) : Prop :=
  ∀ᶠ N : ℕ in Filter.atTop, ∀ ψ : Coordinates N → ℝ, ContDiff ℝ (⊤ : ℕ∞) ψ → HasCompactSupport ψ →
    bound * N ^ 2 * ∫ x, ψ x ^ 2 ≤ ∫ x, (kinetic ψ x + potential x * ψ x ^ 2)
```

## Numerical facts

These assertions were checked in ball arithmetic. The proof assumes them, as the proposition `Facts` about exact real numbers, with their definitions in the namespace `Numerics`. A body of `...` stands for an array in the certificate.

```python
# Evaluates the optimum of the bootstrap to 990000 decimal places. See solver/README.md.
# That is more than a ball can hold, so each number x(k) is a sum of exact limbs, and each
# relation between the numbers is checked by exact long multiplication.
bits = 16384

# massSq = mass / unit and coupling = strength / unit.
mass = real(-20)
strength = real(3)
unit = real(20)

places = 990000
size = 419
steps = 21
stored = 40
count = 23 + 3 * steps
big = real(59)
sign = real(-1)
width = 2394
base = real(10) ** width

# Left out here: 422 repetitive lines, which define digit.

def word(j: Nat, i: Nat, l: Nat) -> Nat: ...
def mix(k: Nat, j: Nat) -> Real: ...

@table(126)
def ten(l: Nat) -> Real:
    return real(10) ** (19 * l)

@table(stored, size)
def raw(j: Nat, i: Nat) -> Real:
    return digit(i) - base if j == 0 else sum(word(j, i, l) * ten(l) for l in range(126))

@table(count, size)
def limb(k: Nat, i: Nat) -> Real:
    return digit(i) - base if k == 0 else sum(mix(k, j) * raw(j, i) for j in range(stored))

@table(size)
def scale(i: Nat) -> Real:
    return 1 / base ** i

@table(count)
def x(k: Nat) -> Real:
    return sum(limb(k, i) * scale(i) for i in range(size))

def column(a: Nat, b: Nat, k: Nat) -> Real:
    return sum(limb(a, i) * limb(b, k - i) if i < size and k - i < size else 0 for i in range(k + 1))

def carry(p: Real, a: Nat, b: Nat, q: Real, c: Nat, d: Nat, r: Real, e: Nat, s: Real, f: Nat, k: Nat) -> Real:
    return 0 if k == 0 else carry(p, a, b, q, c, d, r, e, s, f, k - 1) * base + (
        p * column(a, b, k - 1) + q * column(c, d, k - 1) + r * column(e, 1, k - 1) - s * column(f, 1, k - 1))

# This is |p x(a) x(b) + q x(c) x(d) + r x(e) - s x(f)|.
# The outer loop only keeps the many short inner loops from each running on all cores.
def miss(p: Real, a: Nat, b: Nat, q: Real, c: Nat, d: Nat, r: Real, e: Nat, s: Real, f: Nat) -> Real:
    return abs(sum(carry(p, a, b, q, c, d, r, e, s, f, 2 * size) if t == 0 else 0 for t in range(8))
               * base / base ** (2 * size))

eps = real(10) ** 36 / base ** (size - 1)

# x(2) is the smaller root of mu - v(x) as a function of x^2, and x(3) is the sum of the roots.
zeta = real(1) if x(2) < 0 else real(0)
total = -mass / (2 * strength)
alpha = total - (1 + zeta) * x(2)
beta = (1 - 2 * zeta) * x(2)

def room(t: Real) -> Real:
    return min(t - 1 / big, big - t)

assert x(1) == 1 and 40 <= big and 0 <= eps and eps <= 1 and 1 <= strength and 1 <= unit
assert all(abs(x(k)) <= big for k in range(count))
assert abs(total) <= big and abs(strength / unit) <= big and beta <= alpha
assert 0 <= room(alpha) and 0 <= room(beta) and 0 <= room(x(5)) and 0 <= room(x(6)) and 0 <= room(x(6) * x(6))
assert all(0 <= room(x(20 + 3 * k)) and 0 <= room(x(21 + 3 * k)) for k in range(steps + 1))

# Landen's transformation. Step k has the two squared means, and the ratio of the two elliptic integrals.
assert all(
    miss(1, 20 + 3 * k, 21 + 3 * k, -1, 21 + 3 * (k + 1), 21 + 3 * (k + 1), 0, 1, 0, 1) <= eps
    and miss(1, 20 + 3 * k, 1, 1, 21 + 3 * k, 1, 2, 21 + 3 * (k + 1), 4, 20 + 3 * (k + 1)) <= eps
    and miss(2, 22 + 3 * (k + 1), 1, -1, 21 + 3 * (k + 1), 1, 0, 1, 1, 22 + 3 * k) <= eps
    for k in range(steps))
assert miss(-mass, 1, 1, -2 * strength * (1 + zeta), 2, 1, 0, 1, 2 * strength, 20) <= eps
assert miss(1 - 2 * zeta, 2, 1, 0, 1, 1, 0, 1, 1, 21) <= eps
assert miss(-1, 6, 6, 0, 1, 1, 1, 20 + 3 * steps, 0, 1) <= eps  # x(6): the arithmetic-geometric mean.
assert miss(-1, 6, 6, 0, 1, 1, 1, 21 + 3 * steps, 0, 1) <= eps
assert miss(-1, 7, 6, 0, 1, 1, 1, 1, 0, 1) <= eps               # x(7): the integral of the first kind.
assert miss(-1, 22 + 3 * steps, 7, 0, 1, 1, 1, 6, 0, 1) <= eps
assert miss(1, 22, 7, 0, 1, 1, 0, 1, 1, 8) <= eps               # x(8): the integral of the second kind.

assert miss(0, 1, 1, 0, 1, 1, -mass, 1, 2 * strength, 3) <= eps
assert miss(0, 1, 1, 0, 1, 1, strength, 1, unit, 4) <= eps      # x(4) = g.
assert miss(-1, 5, 5, 0, 1, 1, 2, 4, 0, 1) <= eps               # x(5) = sqrt(2 g).
assert miss(zeta, 2, 7, 0, 1, 1, 1, 8, 1, 9) <= eps
assert miss(1, 2, 2, -1, 3, 2, 0, 1, 1, 10) <= eps              # x(10) = mu / g.
assert miss(1, 10, 7, 0, 1, 1, 0, 1, 1, 11) <= eps
assert miss(1, 3, 9, 0, 1, 1, 2, 11, 3, 12) <= eps
assert miss(1, 5, 12, 0, 1, 1, 0, 1, 1, 13) <= eps              # x(13): the mean of tr 1 / N that mu gives.
assert miss(2, 3, 3, 0, 1, 1, 16, 10, 1, 14) <= eps
assert miss(1, 3, 3, 0, 1, 1, 4, 10, 1, 15) <= eps
assert miss(1, 14, 12, -1, 15, 11, 0, 1, 1, 16) <= eps
assert miss(-2, 5, 16, 0, 1, 1, 35, 10, 35, 17) <= eps
assert miss(1, 4, 17, 0, 1, 1, 0, 1, 1, 18) <= eps              # x(18): the lower bound that mu gives.

error = big ** (200 * steps + 400) * eps
tau = error + miss(0, 1, 1, 0, 1, 1, 1, 13, 1, 1)
assert tau <= 1 / 2
assert (error + miss(0, 1, 1, 0, 1, 1, 1, 18, sign, 0)
        + 8 * (strength / unit * (x(2) * x(2) - total * x(2)) - show(x(18)) + error) * tau ** 2 < 1 / real(10) ** places / 2)
assert error + miss(0, 1, 1, 0, 1, 1, 1, 18, sign, 0) < 1 / real(10) ** places / 2
```

The certificate's arrays, by value or by size: word: 40 × 419 × 126; mix: 86 × 40.

The calls to `show` printed:

```text
[-0.1145587791847122651063129 +/- 2.99e-26]
```

## Proof

Comments that start with `-->` or `/->` are Lean's own output: what is new in the first goal and its hypotheses before the next tactic, apart from very long entries. In them, … is a subterm that hasn't changed since that goal or hypothesis was last shown.

```lean
/-!
# A matrix bootstrap bound on the ground-state energy

The lower bound is a dual certificate. `bootstrap` subtracts the square `tr O†O / 2` from `H`, for
`O = P - i ∑ c Xᵃ tr Xᵇ`, and the commutation relations leave a polynomial in the traces of `X`.
Further squares bound that polynomial. The argument is set out in `solver/README.md`.
-/

/-! ## Coordinates on Hermitian matrices, and the Fierz identities -/
noncomputable section
namespace Boot
open Matrix Finset Filter Topology
variable {N : ℕ}

abbrev Mat (N : ℕ) := Matrix (Fin N) (Fin N) ℂ

/-- The potential in 't Hooft units. -/
def vv (x : ℝ) : ℝ := massSq / 2 * x ^ 2 + coupling * x ^ 4

@[fun_prop] lemma vv_cont : Continuous vv := by unfold vv; fun_prop

lemma coupling_pos : 0 < coupling := by norm_num [coupling]

def hermL (N : ℕ) : Coordinates N →ₗ[ℝ] Mat N where
  toFun := hermitian
  map_add' x y := by ext i j; /-> i j : Fin N  ⊢ hermitian (x + y) i j = (hermitian x + hermitian y) i j -/ apply Complex.ext <;> simp [hermitian] <;> ring
  map_smul' c x := by ext i j; /-> i j : Fin N  ⊢ hermitian (c • x) i j = ((RingHom.id ℝ) c • hermitian x) i j -/ apply Complex.ext <;> simp [hermitian] <;> ring

lemma herm_line (x e : Coordinates N) (t : ℝ) :
    hermitian (x + t • e) = hermitian x + t • hermitian e := by
  change hermL N _ = hermL N _ + t • hermL N _
  --> ⊢ (hermL N) (x + t • e) = (hermL N) x + t • (hermL N) e
  simp

@[fun_prop] lemma herm_cont : Continuous (hermitian (N := N)) :=
  (hermL N).continuous_of_finiteDimensional

lemma herm_herm (x : Coordinates N) : (hermitian x).IsHermitian := by
  ext i j; /-> i j : Fin N  ⊢ (hermitian x)ᴴ i j = hermitian x i j -/ apply Complex.ext <;> simp [hermitian] <;> ring

/-- The orthonormal basis of Hermitian matrices, so that `P = -i ∑ k, bas k ∂ₖ`. -/
def bas (k : Fin N × Fin N) : Mat N := hermitian (Pi.single k 1)

lemma herm_apply (x : Coordinates N) (a b : Fin N) :
    hermitian x a b = (1 + Complex.I) / 2 * x (a, b) + (1 - Complex.I) / 2 * x (b, a) := by
  apply Complex.ext <;> simp [hermitian] <;> ring

lemma sum_bas (a b : Fin N) (f : Fin N × Fin N → ℂ) :
    ∑ k, bas k a b * f k = (1 + Complex.I) / 2 * f (a, b) + (1 - Complex.I) / 2 * f (b, a) := by
  simp [bas, herm_apply, add_mul, sum_add_distrib, Pi.single_apply, apply_ite Complex.ofReal]

lemma fierz (a b c d : Fin N) :
    ∑ k, bas k a b * bas k c d = if d = a then if c = b then 1 else 0 else 0 := by
  rw [sum_bas]
  --> ⊢ (1 + Complex.I) / 2 * bas (a, b) c d + (1 - Complex.I) / 2 * bas (b, a) c d = …
  simp only [bas, herm_apply, Pi.single_apply, Prod.mk.injEq]
  --> ⊢ (1 + Complex.I) / 2 * ((1 + Complex.I) / 2 * ↑(if c = a ∧ d = b then 1 else 0) + (1 - Complex.I) / 2 * ↑(if d = a ∧ c = b then 1 else 0)) + (1 - Complex.I) / 2 * ((1 + Complex.I) / 2 * ↑(if c = b ∧ d = a then 1 else 0) + (1 - Complex.I) / 2 * ↑(if d = b ∧ c = a then 1 else 0)) = …
  by_cases h1 : d = a <;> by_cases h2 : c = b <;> by_cases h3 : c = a <;> by_cases h4 : d = b <;>
    simp only [ite_and] <;> split_ifs <;> norm_num [Complex.ext_iff]

lemma fierz1 (A B : Mat N) : ∑ k, (bas k * A).trace * (bas k * B).trace = (A * B).trace := by
  have : ∑ k, (bas k * A).trace • bas k = A := by
    ext c d
    --> c d : Fin N  ⊢ (∑ k, (bas k * A).trace • bas k) c d = A c d
    have : ∑ a, ∑ b, (∑ k, bas k a b * bas k c d) * A b a = A c d := by simp [fierz]
    simp only [← this, Matrix.sum_apply, Matrix.smul_apply, trace, diag_apply, Matrix.mul_apply,
      smul_eq_mul, sum_mul]
    --> ⊢ ∑ x, ∑ x_1, ∑ i, bas x x_1 i * A i x_1 * bas x c d = ∑ x, ∑ x_1, ∑ i, bas i x x_1 * bas i c d * A x_1 x
    rw [sum_comm]; refine sum_congr rfl fun a _ => ?_
    --> a : Fin N;  x✝ : a ∈ univ
    --> ⊢ ∑ x, ∑ i, bas x a i * A i a * bas x c d = ∑ x, ∑ i, bas i a x * bas i c d * A x a
    rw [sum_comm]; /-> ⊢ ∑ y, ∑ x, bas x a y * A y a * bas x c d = ∑ x, ∑ i, bas i a x * bas i c d * A x a -/ simp only [mul_right_comm]
  conv_rhs => rw [← this]
  --> ⊢ ∑ k, trace (bas k * A) * (bas k * B).trace = ((∑ k, (bas k * A).trace • bas k) * B).trace
  simp [sum_mul]

lemma fierz2 (A B : Mat N) : ∑ k, (bas k * (A * bas k * B)).trace = A.trace * B.trace := by
  have : ∑ k, bas k * A * bas k = A.trace • 1 := by
    ext a d
    --> a d : Fin N  ⊢ (∑ k, bas k * A * bas k) a d = (trace A • 1) a d
    have : ∑ c, ∑ b, (∑ k, bas k a b * bas k c d) * A b c = (A.trace • (1 : Mat N)) a d := by
      by_cases h : d = a <;> simp [fierz, trace, one_apply, h, Ne.symm]
    simp only [← this, Matrix.sum_apply, Matrix.mul_apply, sum_mul]
    --> ⊢ ∑ c, ∑ j, ∑ i, bas c a i * A i j * bas c j d = ∑ x, ∑ x_1, ∑ i, bas i a x_1 * bas i x d * A x_1 x
    rw [sum_comm]; refine sum_congr rfl fun a _ => ?_
    --> this : ∑ c, ∑ b, (∑ k, bas k a✝ b * bas k c d) * A b c = (trace A • 1) a✝ d;  x✝ : a ∈ univ
    --> ⊢ ∑ x, ∑ i, bas x a✝ i * A i a * bas x a d = ∑ x, ∑ i, bas i a✝ x * bas i a d * A x a
    rw [sum_comm]; /-> ⊢ ∑ y, ∑ x, bas x a✝ y * A y a * bas x a d = ∑ x, ∑ i, bas i a✝ x * bas i a d * A x a -/ simp only [mul_right_comm]
  simp only [← mul_assoc, ← trace_sum, ← sum_mul, this]
  --> ⊢ (trace A • 1 * B).trace = trace A * trace B
  simp

lemma trace_im {A B : Mat N} (hA : A.IsHermitian) (hB : B.IsHermitian) : (A * B).trace.im = 0 := by
  rw [← Complex.conj_eq_iff_im, starRingEnd_apply, ← trace_conjTranspose, conjTranspose_mul, hA, hB,
    trace_mul_comm]

def dg (l : Fin N → ℝ) : Mat N := diagonal fun i => (l i : ℂ)

/-- The spectral theorem, with increasing eigenvalues. -/
lemma spectral (x : Coordinates N) : ∃ (l : Fin N → ℝ) (U : Mat N),
    Monotone l ∧ Uᴴ * U = 1 ∧ hermitian x = U * dg l * Uᴴ := by
  have h := herm_herm x
  --> h : (hermitian x).IsHermitian
  let σ := Tuple.sort h.eigenvalues
  let U : Mat N := h.eigenvectorUnitary
  have hU : Uᴴ * U = 1 := h.eigenvectorUnitary.2.1
  have hX : hermitian x = U * dg h.eigenvalues * Uᴴ := h.spectral_theorem
  refine ⟨h.eigenvalues ∘ σ, U.submatrix id σ, Tuple.monotone_sort _, ?_, hX.trans ?_⟩
  --> ⊢ (submatrix U id ⇑σ)ᴴ * submatrix U id ⇑σ = 1
  · ext i j
    --> i j : Fin N  ⊢ ((submatrix U id ⇑σ)ᴴ * submatrix U id ⇑σ) i j = 1 i j
    simpa [Matrix.mul_apply, one_apply] using congrFun₂ hU (σ i) (σ j)
  --> ⊢ U * dg h.eigenvalues * Uᴴ = submatrix U id ⇑σ * dg (h.eigenvalues ∘ ⇑σ) * (submatrix U id ⇑σ)ᴴ
  · ext i j
    --> i j : Fin N
    --> ⊢ (U * dg h.eigenvalues * Uᴴ) i j = (submatrix U id ⇑σ * dg (h.eigenvalues ∘ ⇑σ) * (submatrix U id ⇑σ)ᴴ) i j
    rw [Matrix.mul_apply, Matrix.mul_apply, ← σ.sum_comp _ _ (by simp)]
    --> ⊢ ∑ x_1, (U * dg h.eigenvalues) i (σ x_1) * Uᴴ (σ x_1) j = ∑ j_1, (submatrix U id ⇑σ * dg (h.eigenvalues ∘ ⇑σ)) i j_1 * (submatrix U id ⇑σ)ᴴ j_1 j
    simp [dg]

def ev (x : Coordinates N) : Fin N → ℝ := (spectral x).choose

lemma ev_spec (x : Coordinates N) :
    ∃ U : Mat N, Monotone (ev x) ∧ Uᴴ * U = 1 ∧ hermitian x = U * dg (ev x) * Uᴴ :=
  (spectral x).choose_spec

/-- The trace `tr Xⁿ`. -/
def mom (x : Coordinates N) (n : ℕ) : ℝ := (hermitian x ^ n).trace.re

/-- The traces of powers of `X` are the moments of a positive measure. -/
lemma mom_eq (x : Coordinates N) (n : ℕ) : mom x n = ∑ i, ev x i ^ n := by
  obtain ⟨U, -, hU, hX⟩ := ev_spec x
  --> U : Mat N;  hU : Uᴴ * U = 1;  hX : hermitian x = U * dg (ev x) * Uᴴ
  have : hermitian x ^ n = U * dg (ev x) ^ n * Uᴴ := by
    rw [hX]; /-> ⊢ (U * dg (ev x) * Uᴴ) ^ n = U * dg (ev x) ^ n * Uᴴ -/ exact Units.conj_pow ⟨U, Uᴴ, mul_eq_one_comm.1 hU, hU⟩ _ n
  rw [mom, this, trace_mul_cycle, hU, one_mul, dg, diagonal_pow]
  --> ⊢ (diagonal ((fun i => ↑(ev x i)) ^ n)).trace.re = ∑ i, ev x i ^ n
  simp [← Complex.ofReal_pow]

@[fun_prop] lemma potential_cont : Continuous (potential (N := N)) := by
  unfold potential; /-> ⊢ Continuous fun x => massSq / 2 * (hermitian x ^ 2).trace.re + coupling / ↑N * (hermitian x ^ 4).trace.re -/ fun_prop

lemma potential_eq (hN : 0 < N) (x : Coordinates N) :
    potential x = N * ∑ i, vv (ev x i / √N) := by
  change _ * mom x 2 + _ * mom x 4 = _
  --> ⊢ massSq / 2 * mom x 2 + coupling / ↑N * mom x 4 = ↑N * ∑ i, vv (ev x i / √↑N)
  simp only [mom_eq, mul_sum, ← sum_add_distrib]
  --> ⊢ ∑ x_1, (massSq / 2 * ev x x_1 ^ 2 + coupling / ↑N * ev x x_1 ^ 4) = ∑ i, ↑N * vv (ev x i / √↑N)
  refine sum_congr rfl fun i _ => ?_
  --> i : Fin N;  x✝ : i ∈ univ
  --> ⊢ massSq / 2 * ev x i ^ 2 + coupling / ↑N * ev x i ^ 4 = ↑N * vv (ev x i / √↑N)
  have h2 : √(N : ℝ) ^ 2 = N := Real.sq_sqrt N.cast_nonneg
  have h4 : √(N : ℝ) ^ 4 = N ^ 2 := by rw [show 4 = 2 * 2 from rfl, pow_mul, h2]
  have : (0 : ℝ) < N := by exact_mod_cast hN
  rw [vv, div_pow, div_pow, h2, h4]; /-> ⊢ … = ↑N * (massSq / 2 * (ev x i ^ 2 / ↑N) + coupling * (ev x i ^ 4 / ↑N ^ 2)) -/ field_simp

lemma cyclic {ι} [Fintype ι] (f : ι → ι → ι → ℝ) :
    ∑ i, ∑ j, ∑ l, (f i j l + f j l i + f l i j) = 3 * ∑ i, ∑ j, ∑ l, f i j l := by
  have h (f : ι → ι → ι → ℝ) : ∑ i, ∑ j, ∑ l, f j l i = ∑ i, ∑ j, ∑ l, f i j l := by
    rw [sum_comm]; /-> ⊢ ∑ y, ∑ x, ∑ l, f y l x = ∑ i, ∑ j, ∑ l, f i j l -/ exact sum_congr rfl fun _ _ => sum_comm
  simp only [sum_add_distrib]
  --> ⊢ ∑ x, ∑ x_1, ∑ x_2, f x x_1 x_2 + ∑ x, ∑ x_1, ∑ x_2, f x_1 x_2 x + ∑ x, ∑ x_1, ∑ x_2, f x_2 x x_1 = 3 * ∑ x, ∑ x_1, ∑ x_2, f x x_1 x_2
  linarith [h f, h fun i j l => f j l i]

end Boot
end

/-! ## The bootstrap constraint `0 ≤ ⟨tr O†O⟩`, for `O = P - i ∑ c Xᵃ tr Xᵇ` -/
noncomputable section
namespace Boot
open Matrix Finset Filter Topology
variable {N : ℕ}

/-- Positivity of `∑ₖ |(Pₖ - i Fₖ) ψ|²`, with the commutator `i [Pₖ, Fₖ] = Dₖ`. -/
theorem square_nonneg (F D : Fin N × Fin N → Coordinates N → ℝ) (hF : ∀ k, Continuous (F k))
    (hD : ∀ k, Continuous (D k)) (hd : ∀ k x, HasLineDerivAt ℝ (F k) (D k x) x (Pi.single k 1))
    {ψ : Coordinates N → ℝ} (hψ : ContDiff ℝ (⊤ : ℕ∞) ψ) (hc : HasCompactSupport ψ) {B : ℝ}
    (h : ∀ x, ψ x ≠ 0 → B ≤ (∑ k, D k x - ∑ k, F k x ^ 2) / 2 + potential x) :
    B * ∫ x, ψ x ^ 2 ≤ ∫ x, (kinetic ψ x + potential x * ψ x ^ 2) := by
  have c0 := hψ.continuous
  --> c0 : Continuous ψ
  have c1 := hψ.continuous_fderiv (by simp)
  --> c1 : Continuous (fderiv ℝ ψ)
  have int (g : Coordinates N → ℝ) (hg : Continuous g)
      (h0 : ∀ x, ψ x = 0 → fderiv ℝ ψ x = 0 → g x = 0) : Integrable g :=
    hg.integrable_of_hasCompactSupport <| .intro hc fun x hx =>
      h0 x (image_eq_zero_of_notMem_tsupport hx) (fderiv_of_notMem_tsupport ℝ hx)
  let Z k x := D k x * ψ x ^ 2 + F k x * (2 * ψ x * fderiv ℝ ψ x (Pi.single k 1))
  have i1 k : Integrable fun x => D k x * ψ x ^ 2 := int _ (by fun_prop) (by simp +contextual)
  have i2 k : Integrable fun x => F k x * (2 * ψ x * fderiv ℝ ψ x (Pi.single k 1)) :=
    int _ (by fun_prop) (by simp +contextual)
  have iZ k : Integrable (Z k) := (i1 k).add (i2 k)
  have hZ k : ∫ x, Z k x = 0 := by
    have := integral_bilinear_hasLineDerivAt_right_eq_neg_left_of_integrable
      (B := ContinuousLinearMap.mul ℝ ℝ) (i1 k) (i2 k)
      (int (fun x => F k x * ψ x ^ 2) (by fun_prop) (by simp +contextual)) (fun x _ => hd k x)
      fun x _ => by
        --> x : Coordinates N;  x✝ : x ∈ tsupport (F k)
        --> ⊢ HasLineDerivAt ℝ (fun x => ψ x ^ 2) (2 * ψ x * (fderiv ℝ ψ x) (Pi.single k 1)) x (Pi.single k 1)
        simpa using ((hψ.differentiable (by simp) x).hasFDerivAt.pow 2).hasLineDerivAt (Pi.single k 1)
    --> this : ∫ (x : Coordinates N), ((ContinuousLinearMap.mul ℝ ℝ) (F k x)) (2 * ψ x * (fderiv ℝ ψ x) (Pi.single k 1)) = -∫ (x : Coordinates N), ((ContinuousLinearMap.mul ℝ ℝ) (D k x)) (ψ x ^ 2)
    simp only [ContinuousLinearMap.mul_apply'] at this
    --> this : ∫ (x : Coordinates N), F k x * … = -∫ (x : Coordinates N), D k x * ψ x ^ 2
    simp only [Z, integral_add (i1 k) (i2 k), this, add_neg_cancel]
  have iE : Integrable fun x => kinetic ψ x + potential x * ψ x ^ 2 :=
    int _ (by unfold kinetic; fun_prop) (by simp +contextual [kinetic])
  have iS := (integrable_finsetSum univ fun k _ => iZ k).div_const 2
  --> iS : Integrable (fun x => (∑ i, Z i x) / 2) volume
  calc _ ≤ ∫ x, (kinetic ψ x + potential x * ψ x ^ 2 + (∑ k, Z k x) / 2) := by
        rw [← integral_const_mul]
        --> ⊢ ∫ (a : Coordinates N), B * ψ a ^ 2 ≤ …
        refine integral_mono (int _ (by fun_prop) (by simp +contextual)) (iE.add iS) fun x => ?_
        --> x : Coordinates N  ⊢ B * ψ x ^ 2 ≤ kinetic ψ x + potential x * ψ x ^ 2 + (∑ k, Z k x) / 2
        have h1 : (∑ k, D k x - ∑ k, F k x ^ 2) / 2 * ψ x ^ 2 ≤ kinetic ψ x + (∑ k, Z k x) / 2 := by
          simp only [kinetic, ← sum_sub_distrib, sum_div, sum_mul, ← sum_add_distrib, Z]
          --> ⊢ ∑ i, (D i x - F i x ^ 2) / 2 * ψ x ^ 2 ≤ ∑ x_1, ((fderiv ℝ ψ x) (Pi.single x_1 1) ^ 2 / 2 + (D x_1 x * ψ x ^ 2 + F x_1 x * (2 * ψ x * (fderiv ℝ ψ x) (Pi.single x_1 1))) / 2)
          exact sum_le_sum fun k _ => by
            --> k : Fin N × Fin N;  x✝ : k ∈ univ
            --> ⊢ (D k x - F k x ^ 2) / 2 * ψ x ^ 2 ≤ (fderiv ℝ ψ x) (Pi.single k 1) ^ 2 / 2 + (D k x * ψ x ^ 2 + F k x * (2 * ψ x * (fderiv ℝ ψ x) (Pi.single k 1))) / 2
            linarith [sq_nonneg (fderiv ℝ ψ x (Pi.single k 1) + F k x * ψ x)]
        by_cases h0 : ψ x = 0
        --> h0 : ψ x = 0
        · simpa [h0] using h1
        --> h0 : ¬ψ x = 0
        · have := mul_le_mul_of_nonneg_right (h x h0) (sq_nonneg (ψ x))
          --> this : B * ψ x ^ 2 ≤ ((∑ k, D k x - ∑ k, F k x ^ 2) / 2 + potential x) * ψ x ^ 2
          simp only; linarith
    _ = _ := by
        rw [integral_add iE iS, integral_div, integral_finsetSum _ fun k _ => iZ k]; /-> ⊢ (∫ (a : Coordinates N), kinetic ψ a + potential a * ψ a ^ 2) + (∑ i, ∫ (a : Coordinates N), Z i a) / 2 = … -/ simp [hZ]

/-- The components of the word `Xⁿ`. -/
def word (k : Fin N × Fin N) (x : Coordinates N) (n : ℕ) : ℝ := (bas k * hermitian x ^ n).trace.re

open scoped Matrix.Norms.Operator in
lemma word_deriv (A : Mat N) (k : Fin N × Fin N) (x : Coordinates N) (n : ℕ) :
    HasDerivAt (fun t : ℝ => (A * hermitian (x + t • Pi.single k 1) ^ n).trace.re)
      (∑ i ∈ range n, (A * (hermitian x ^ (n - 1 - i) * bas k * hermitian x ^ i)).trace.re) 0 := by
  let L : Mat N →L[ℝ] ℝ := LinearMap.toContinuousLinearMap
    (Complex.reLm ∘ₗ traceLinearMap _ ℝ ℂ ∘ₗ LinearMap.mulLeft ℝ A)
  have := L.hasFDerivAt.comp_hasDerivAt (0 : ℝ)
    ((((hasDerivAt_id (0 : ℝ)).smul_const (bas k)).const_add (hermitian x)).fun_pow' n)
  --> this : HasDerivAt (⇑L ∘ fun x_1 => (hermitian x + id x_1 • bas k) ^ n) (L (∑ i ∈ range n, (hermitian x + id 0 • bas k) ^ (n.pred - i) * 1 • bas k * (hermitian x + id 0 • bas k) ^ i)) 0
  simp only [id, zero_smul, add_zero, one_smul] at this
  --> this : HasDerivAt (⇑L ∘ fun x_1 => (hermitian x + x_1 • bas k) ^ n) (L (∑ x_1 ∈ range n, hermitian x ^ (n.pred - x_1) * bas k * hermitian x ^ x_1)) 0
  simp only [herm_line]
  --> ⊢ HasDerivAt (fun t => (A * (hermitian x + t • hermitian (Pi.single k 1)) ^ n).trace.re) … 0
  exact this.congr_deriv (map_sum L _ _)

lemma word_mul (x : Coordinates N) (a b : ℕ) : ∑ k, word k x a * word k x b = mom x (a + b) := by
  rw [mom, pow_add, ← fierz1, Complex.re_sum]
  --> ⊢ ∑ k, word k x a * word k x b = ∑ i, (trace (bas i * hermitian x ^ a) * (bas i * hermitian x ^ b).trace).re
  simp [word, bas, trace_im (herm_herm _) ((herm_herm x).pow a)]

variable {ι : Type} (s : Finset ι) (c : ι → ℝ) (a b : ι → ℕ)

/-- `tr P² - tr O†O` as a polynomial in the traces `t n = tr Xⁿ`. -/
def gain (t : ℕ → ℝ) : ℝ :=
  ∑ m ∈ s, c m * ((∑ i ∈ range (a m), t (a m - 1 - i) * t i) * t (b m) + b m * t (a m + (b m - 1)))
    - ∑ m ∈ s, ∑ n ∈ s, c m * c n * t (b m) * t (b n) * t (a m + a n)

/-- The dual form of the matrix bootstrap: if `H - tr O†O / 2`, which is a polynomial in the traces
of words, is at least `B`, then so is the energy. -/
theorem bootstrap {ψ : Coordinates N → ℝ} (hψ : ContDiff ℝ (⊤ : ℕ∞) ψ) (hc : HasCompactSupport ψ)
    {B : ℝ} (h : ∀ x, ψ x ≠ 0 → B ≤ gain s c a b (mom x) / 2 + potential x) :
    B * ∫ x, ψ x ^ 2 ≤ ∫ x, (kinetic ψ x + potential x * ψ x ^ 2) := by
  refine square_nonneg (fun k x => ∑ m ∈ s, c m * (word k x (a m) * mom x (b m)))
    (fun k x => ∑ m ∈ s, c m * ((∑ i ∈ range (a m),
      (bas k * (hermitian x ^ (a m - 1 - i) * bas k * hermitian x ^ i)).trace.re) * mom x (b m)
      + word k x (a m) * (b m * word k x (b m - 1))))
    (by unfold word mom; fun_prop) (by unfold word mom; fun_prop) (fun k x => ?_) hψ hc
    fun x hx => (h x hx).trans_eq ?_
  --> k : Fin N × Fin N;  x : Coordinates N
  --> ⊢ HasLineDerivAt ℝ (fun x => ∑ m ∈ s, c m * (word k x (a m) * mom x (b m))) (∑ m ∈ s, c m * ((∑ i ∈ range (a m), (bas k * (hermitian x ^ (a m - 1 - i) * bas k * hermitian x ^ i)).trace.re) * mom x (b m) + word k x (a m) * (↑(b m) * word k x (b m - 1)))) x (Pi.single k 1)
  · refine HasDerivAt.fun_sum fun m _ => .const_mul _ ?_
    --> m : ι;  x✝ : m ∈ s
    --> ⊢ HasDerivAt (fun t => word k (x + t • Pi.single k 1) (a m) * mom (x + t • Pi.single k 1) (b m)) … 0
    have h2 := word_deriv 1 k x (b m)
    --> h2 : HasDerivAt (fun t => (1 * hermitian (x + t • Pi.single k 1) ^ b m).trace.re) (∑ i ∈ range (b m), (1 * (hermitian x ^ (b m - 1 - i) * bas k * hermitian x ^ i)).trace.re) 0
    rw [sum_congr rfl (g := fun _ => word k x (b m - 1)) fun i hi => by
      --> i : ℕ;  hi : i ∈ range (b m)
      --> ⊢ (1 * (hermitian x ^ (b m - 1 - i) * bas k * hermitian x ^ i)).trace.re = word k x (b m - 1)
      rw [one_mul, trace_mul_cycle, ← pow_add, trace_mul_comm, word,
        Nat.add_sub_cancel' (Nat.le_sub_one_of_lt (mem_range.1 hi))]] at h2
    --> h2 : HasDerivAt … (∑ x_1 ∈ range (b m), word k x (b m - 1)) 0
    simpa [word, mom] using (word_deriv (bas k) k x (a m)).fun_mul h2
  --> x : Coordinates N;  hx : ψ x ≠ 0
  --> ⊢ gain s c a b (mom x) / 2 + potential x = (∑ k, ∑ m ∈ s, c m * ((∑ i ∈ range (a m), (bas k * (hermitian x ^ (a m - 1 - i) * bas k * hermitian x ^ i)).trace.re) * mom x (b m) + word k x (a m) * (↑(b m) * word k x (b m - 1))) - ∑ k, (∑ m ∈ s, c m * (word k x (a m) * mom x (b m))) ^ 2) / 2 + potential x
  · unfold gain
    --> ⊢ (∑ m ∈ s, c m * ((∑ i ∈ range (a m), mom x (a m - 1 - i) * mom x i) * mom x (b m) + ↑(b m) * mom x (a m + (b m - 1))) - ∑ m ∈ s, ∑ n ∈ s, c m * c n * mom x (b m) * mom x (b n) * mom x (a m + a n)) / 2 + potential x = …
    congr 3
    --> ⊢ ∑ m ∈ s, c m * ((∑ i ∈ range (a m), mom x (a m - 1 - i) * mom x i) * mom x (b m) + ↑(b m) * mom x (a m + (b m - 1))) = ∑ k, ∑ m ∈ s, c m * ((∑ i ∈ range (a m), (bas k * (hermitian x ^ (a m - 1 - i) * bas k * hermitian x ^ i)).trace.re) * mom x (b m) + word k x (a m) * (↑(b m) * word k x (b m - 1)))
    · rw [sum_comm]; refine sum_congr rfl fun m _ => ?_
      --> m : ι;  x✝ : m ∈ s
      --> ⊢ … = ∑ x_1, c m * ((∑ i ∈ range (a m), (bas x_1 * (hermitian x ^ (a m - 1 - i) * bas x_1 * hermitian x ^ i)).trace.re) * mom x (b m) + word x_1 x (a m) * (↑(b m) * word x_1 x (b m - 1)))
      rw [← mul_sum, sum_add_distrib, ← sum_mul, sum_comm, ← word_mul, mul_sum]
      --> ⊢ c m * (… + ∑ i, ↑(b m) * (word i x (a m) * word i x (b m - 1))) = c m * ((∑ y ∈ range (a m), ∑ x_1, (bas x_1 * (hermitian x ^ (a m - 1 - y) * bas x_1 * hermitian x ^ y)).trace.re) * mom x (b m) + ∑ x_1, …)
      congr 3
      --> ⊢ ∑ i ∈ range (a m), mom x (a m - 1 - i) * mom x i = ∑ y ∈ range (a m), …
      · refine sum_congr rfl fun i _ => ?_
        --> i : ℕ;  x✝ : i ∈ range (a m)
        --> ⊢ mom x (a m - 1 - i) * mom x i = ∑ x_1, (bas x_1 * (hermitian x ^ (a m - 1 - i) * bas x_1 * hermitian x ^ i)).trace.re
        have := trace_im isHermitian_one ((herm_herm x).pow i)
        --> this : (1 * hermitian x ^ i).trace.im = 0
        rw [one_mul] at this
        --> this : (hermitian x ^ i).trace.im = 0
        simp [← Complex.re_sum, fierz2, this, mom]
      --> ⊢ (fun i => …) = fun x_1 => …
      · ext; /-> x✝ : Fin N × Fin N  ⊢ ↑(b m) * (word x✝ x (a m) * word x✝ x (b m - 1)) = word x✝ x (a m) * (↑(b m) * word x✝ x (b m - 1)) -/ ring
    --> ⊢ ∑ m ∈ s, ∑ n ∈ s, c m * c n * mom x (b m) * mom x (b n) * mom x (a m + a n) = ∑ k, (∑ m ∈ s, c m * (word k x (a m) * mom x (b m))) ^ 2
    · simp only [sq, sum_mul_sum, ← word_mul]
      --> ⊢ ∑ x_1 ∈ s, ∑ x_2 ∈ s, c x_1 * c x_2 * mom x (b x_1) * mom x (b x_2) * ∑ k, word k x (a x_1) * word k x (a x_2) = ∑ x_1, ∑ i ∈ s, ∑ j ∈ s, c i * (word x_1 x (a i) * mom x (b i)) * (c j * (word x_1 x (a j) * mom x (b j)))
      symm; rw [sum_comm]; refine sum_congr rfl fun m _ => ?_
      --> m : ι;  x✝ : m ∈ s
      --> ⊢ ∑ x_1, ∑ j ∈ s, c m * (word x_1 x (a m) * mom x (b m)) * … = ∑ x_1 ∈ s, c m * c x_1 * mom x (b m) * mom x (b x_1) * ∑ k, word k x (a m) * word k x (a x_1)
      rw [sum_comm]; refine sum_congr rfl fun n _ => ?_
      --> n : ι;  x✝ : n ∈ s
      --> ⊢ ∑ x_1, … * (c n * (word x_1 x (a n) * mom x (b n))) = c m * c n * mom x (b m) * mom x (b n) * ∑ k, word k x (a m) * word k x (a n)
      rw [mul_sum]; /-> ⊢ … = ∑ i, … * (word i x (a m) * word i x (a n)) -/ exact sum_congr rfl fun k _ => by ring

end Boot
end

/-! ## The certificate: `∑ c xᵃ yᵇ` approximates `(x - y) / ((x - y)² + η²)` -/
noncomputable section
namespace Boot
open Finset Filter Topology Polynomial
variable {N : ℕ}

def poi (a x : ℝ) : ℝ := a / (x ^ 2 + a ^ 2)

def tri (η x y z : ℝ) : ℝ := η * poi η (y - x) * poi η (z - x) * poi η (y - z)

lemma gain_poly (p : ℝ[X]) : ∃ (ι : Type) (s : Finset ι) (c : ι → ℝ) (a b : ι → ℕ)
    (D : ℝ → ℝ → ℝ → ℝ), (∀ x y z, D x y z * (x - y) = p.eval (x - z) - p.eval (y - z)) ∧
    (∀ x z, D x x z = p.derivative.eval (x - z)) ∧ ∀ l : Fin N → ℝ,
    gain s c a b (fun n => ∑ i, l i ^ n) = ∑ i, ∑ j, ∑ k,
      (D (l i) (l j) (l k) - p.eval (l i - l j) * p.eval (l i - l k)) - N * p.derivative.eval 0 := by
  obtain ⟨ι, s, c, a, b, h⟩ : ∃ (ι : Type) (s : Finset ι) (c : ι → ℝ) (a b : ι → ℕ),
      ∀ x y, p.eval (x - y) = ∑ m ∈ s, c m * (x ^ a m * y ^ b m) := by
    refine ⟨_, (range (p.natDegree + 1)).sigma fun n => range (n + 1),
      fun m => p.coeff m.1 * (-1) ^ (m.2 + m.1) * m.1.choose m.2, fun m => m.2,
      fun m => m.1 - m.2, fun x y => ?_⟩
    --> x y : ℝ
    --> ⊢ eval (x - y) p = ∑ m ∈ (range (p.natDegree + 1)).sigma fun n => range (n + 1), (fun m => p.coeff m.fst * (-1) ^ (m.snd + m.fst) * ↑(m.fst.choose m.snd)) m * (x ^ (fun m => m.snd) m * y ^ (fun m => m.fst - m.snd) m)
    simp only [eval_eq_sum_range, sum_sigma, sub_pow, mul_sum]
    --> ⊢ ∑ x_1 ∈ range (p.natDegree + 1), ∑ i ∈ range (x_1 + 1), p.coeff x_1 * ((-1) ^ (i + x_1) * x ^ i * y ^ (x_1 - i) * ↑(x_1.choose i)) = ∑ x_1 ∈ range (p.natDegree + 1), ∑ x_2 ∈ range (x_1 + 1), p.coeff x_1 * (-1) ^ (x_2 + x_1) * ↑(x_1.choose x_2) * (x ^ x_2 * y ^ (x_1 - x_2))
    congr! 2; /-> a✝¹ : x✝¹ ∈ range (p.natDegree + 1);  a✝ : x✝ ∈ range (x✝¹ + 1)  ⊢ p.coeff x✝¹ * ((-1) ^ (x✝ + x✝¹) * x ^ x✝ * y ^ (x✝¹ - x✝) * ↑(x✝¹.choose x✝)) = p.coeff x✝¹ * (-1) ^ (x✝ + x✝¹) * ↑(x✝¹.choose x✝) * (x ^ x✝ * y ^ (x✝¹ - x✝)) -/ ring
  have dx x y : p.derivative.eval (x - y) = ∑ m ∈ s, c m * (a m * x ^ (a m - 1) * y ^ b m) := by
    refine ((p.hasDerivAt (x - y)).comp_sub_const x y).unique ?_
    --> ⊢ HasDerivAt (fun x => eval (x - y) p) (∑ m ∈ s, c m * (↑(a m) * x ^ (a m - 1) * y ^ b m)) x
    simp only [h]
    --> ⊢ HasDerivAt (fun x => ∑ m ∈ s, c m * (x ^ a m * y ^ b m)) (∑ m ∈ s, c m * (↑(a m) * x ^ (a m - 1) * y ^ b m)) x
    exact .fun_sum fun m _ => ((hasDerivAt_pow _ _).mul_const _).const_mul _
  have dy x y : -p.derivative.eval (x - y) = ∑ m ∈ s, c m * (x ^ a m * (b m * y ^ (b m - 1))) := by
    refine ((p.hasDerivAt (x - y)).comp_const_sub x y).unique ?_
    --> ⊢ HasDerivAt (fun x_1 => eval (x - x_1) p) (∑ m ∈ s, c m * (x ^ a m * (↑(b m) * y ^ (b m - 1)))) y
    simp only [h]
    --> ⊢ HasDerivAt (fun x_1 => ∑ m ∈ s, c m * (x ^ a m * x_1 ^ b m)) … y
    exact .fun_sum fun m _ => ((hasDerivAt_pow _ _).const_mul _).const_mul _
  refine ⟨ι, s, c, a, b,
    fun x y z => ∑ m ∈ s, c m * ((∑ i ∈ range (a m), x ^ i * y ^ (a m - 1 - i)) * z ^ b m),
    fun x y z => ?_, fun x z => by simp only [dx, geom_sum₂_self], fun l => ?_⟩
  --> x y z : ℝ
  --> ⊢ (fun x y z => ∑ m ∈ s, c m * ((∑ i ∈ range (a m), x ^ i * y ^ (a m - 1 - i)) * z ^ b m)) x y z * (x - y) = eval (x - z) p - eval (y - z) p
  · simp only [h, sum_mul (s := s), ← sum_sub_distrib]
    --> ⊢ ∑ i ∈ s, c i * ((∑ i_1 ∈ range (a i), x ^ i_1 * y ^ (a i - 1 - i_1)) * z ^ b i) * (x - y) = ∑ x_1 ∈ s, (c x_1 * (x ^ a x_1 * z ^ b x_1) - c x_1 * (y ^ a x_1 * z ^ b x_1))
    exact sum_congr rfl fun m _ => by linear_combination c m * z ^ b m * geom_sum₂_mul x y (a m)
  --> l : Fin N → ℝ
  --> ⊢ … = ∑ i, ∑ j, ∑ k, ((fun x y z => ∑ m ∈ s, c m * ((∑ i ∈ range (a m), x ^ i * y ^ (a m - 1 - i)) * z ^ b m)) (l i) (l j) (l k) - …) - ↑N * eval 0 (derivative p)
  have e : N * p.derivative.eval 0 = -∑ i : Fin N, -p.derivative.eval (l i - l i) := by simp
  rw [e, sub_neg_eq_add]
  --> ⊢ … = … + ∑ i, -eval (l i - l i) (derivative p)
  simp only [gain, dy, h, mul_add, sum_add_distrib, sum_sub_distrib]
  rw [sub_add_eq_add_sub]
  have sw {κ : Type} (t : Finset κ) (f : Fin N → κ → ℝ) :
    ∑ i, ∑ m ∈ t, f i m = ∑ m ∈ t, ∑ i, f i m := sum_comm
  simp only [sum_mul_sum s s, sw s]
  congr! 3 with m _ m _ m _ n
  --> m : ι;  a✝ : m ∈ s
  --> ⊢ c m * ((∑ x ∈ range (a m), (∑ i, l i ^ (a m - 1 - x)) * ∑ i, l i ^ x) * ∑ i, l i ^ b m) = ∑ i, ∑ i_1, ∑ i_2, c m * ((∑ i_3 ∈ range (a m), l i ^ i_3 * l i_1 ^ (a m - 1 - i_3)) * l i_2 ^ b m)
  · simp only [← mul_sum, ← sum_mul, sw (range _)]
    --> ⊢ … = c m * ((∑ x ∈ range (a m), (∑ i, l i ^ x) * ∑ i, l i ^ (a m - 1 - x)) * ∑ i, l i ^ b m)
    congr! 3; /-> a✝ : x✝ ∈ range (a m)  ⊢ (∑ i, l i ^ (a m - 1 - x✝)) * ∑ i, l i ^ x✝ = (∑ i, l i ^ x✝) * ∑ i, l i ^ (a m - 1 - x✝) -/ ring
  --> m : ι;  a✝ : m ∈ s
  --> ⊢ c m * (↑(b m) * ∑ i, l i ^ (a m + (b m - 1))) = ∑ i, c m * (l i ^ a m * (↑(b m) * l i ^ (b m - 1)))
  · simp only [mul_sum]; congr! 1; /-> x✝ : Fin N;  a✝ : x✝ ∈ univ  ⊢ c m * (↑(b m) * l x✝ ^ (a m + (b m - 1))) = c m * (l x✝ ^ a m * (↑(b m) * l x✝ ^ (b m - 1))) -/ ring
  --> m : ι;  a✝¹ : m ∈ s;  n : ι;  a✝ : n ∈ s
  --> ⊢ ((c m * c n * ∑ i, l i ^ b m) * ∑ i, l i ^ b n) * ∑ i, l i ^ (a m + a n) = ∑ i, ∑ i_1, ∑ i_2, c m * (l i ^ a m * l i_1 ^ b m) * (c n * (l i ^ a n * l i_2 ^ b n))
  · simp only [← mul_sum, ← sum_mul]
    --> ⊢ … = ∑ x, c m * (l x ^ a m * ∑ i, l i ^ b m) * (c n * (l x ^ a n * ∑ i, l i ^ b n))
    rw [mul_sum]; congr! 1; /-> x✝ : Fin N;  a✝ : x✝ ∈ univ  ⊢ … * l x✝ ^ (a m + a n) = c m * (l x✝ ^ a m * ∑ i, l i ^ b m) * (c n * (l x✝ ^ a n * ∑ i, l i ^ b n)) -/ ring

lemma exists_prim (q : ℝ[X]) : ∃ p : ℝ[X], p.derivative = q ∧ p.eval 0 = 0 := by
  induction q using Polynomial.induction_on' with
  | add _ _ h k =>
    --> h : ∃ p, derivative p = p✝ ∧ eval 0 p = 0;  k : ∃ p, derivative p = q✝ ∧ eval 0 p = 0
    --> ⊢ ∃ p, derivative p = p✝ + q✝ ∧ eval 0 p = 0
    obtain ⟨p, h, h'⟩ := h; obtain ⟨q, k, k'⟩ := k
    --> p : ℝ[X];  h : derivative p = p✝;  h' : eval 0 p = 0;  k : derivative q = q✝;  k' : eval 0 q = 0
    exact ⟨p + q, by simp [*]⟩
  | monomial n a =>
    --> n : ℕ;  a : ℝ  ⊢ ∃ p, derivative p = (monomial n) a ∧ eval 0 p = 0
    refine ⟨monomial (n + 1) (a / (n + 1)), ?_, by simp⟩
    --> ⊢ derivative ((monomial (n + 1)) (a / (↑n + 1))) = (monomial n) a
    rw [derivative_monomial_succ, div_mul_cancel₀ _ (by positivity)]

/-- On a bounded set of matrices, finitely many words give the resummed certificate. -/
lemma resum {η R : ℝ} (hη : 0 < η) (hR : 0 ≤ R) : ∃ (ι : Type) (s : Finset ι) (c : ι → ℝ)
    (a b : ι → ℕ), ∀ l : Fin N → ℝ, (∀ i j, |l i - l j| ≤ R) →
    ∑ i, ∑ j, ∑ k, tri η (l i) (l j) (l k) - N / η ^ 2 - 1 ≤ gain s c a b fun n => ∑ i, l i ^ n := by
  obtain ⟨δ, hδ, hs⟩ : ∃ δ > (0 : ℝ), N ^ 3 * (δ + δ * R * (2 * η⁻¹ + δ * R)) + N * δ < 1 :=
    (ContinuousAt.eventually_lt (by fun_prop) continuousAt_const (by simp)).exists_gt
  let κ (x : ℝ) := x / (x ^ 2 + η ^ 2)
  let K (x y : ℝ) := (η ^ 2 - x * y) / ((x ^ 2 + η ^ 2) * (y ^ 2 + η ^ 2))
  obtain ⟨q, hq⟩ := exists_polynomial_near_of_continuousOn (-R) R (fun x => K x x)
    (Continuous.continuousOn (.div (by fun_prop) (by fun_prop) fun x => by positivity)) δ hδ
  --> q : ℝ[X];  hq : ∀ x ∈ Set.Icc (-R) R, |eval x q - K x x| < δ
  obtain ⟨p, rfl, p0⟩ := exists_prim q
  --> p : ℝ[X];  p0 : eval 0 p = 0;  hq : ∀ x ∈ Set.Icc (-R) R, |eval x (derivative p) - K x x| < δ
  have dκ x : HasDerivAt κ (K x x) x :=
    ((hasDerivAt_id' x).fun_div ((hasDerivAt_pow 2 x).add_const _) (by positivity)).congr_deriv
      (by simp only [K]; /-> x : ℝ  ⊢ (1 * (x ^ 2 + η ^ 2) - x * (↑2 * x ^ (2 - 1))) / (x ^ 2 + η ^ 2) ^ 2 = (η ^ 2 - x * x) / ((x ^ 2 + η ^ 2) * (x ^ 2 + η ^ 2)) -/ congr 1 <;> push_cast <;> ring)
  have lip {x y} (hx : |x| ≤ R) (hy : |y| ≤ R) :
      |p.eval x - κ x - (p.eval y - κ y)| ≤ δ * |x - y| :=
    (convex_Icc (-R) R).norm_image_sub_le_of_norm_hasDerivWithin_le
      (fun x _ => ((p.hasDerivAt x).fun_sub (dκ x)).hasDerivWithinAt) (fun x hx => (hq x hx).le)
      (abs_le.1 hy) (abs_le.1 hx)
  have near {x} (hx : |x| ≤ R) : |p.eval x - κ x| ≤ δ * R := by
    have := lip (y := 0) hx (by simpa)
    --> this : |eval x p - κ x - (eval 0 p - κ 0)| ≤ δ * |x - 0|
    rw [p0, show κ 0 = 0 from zero_div _] at this
    --> this : |eval x p - κ x - (0 - 0)| ≤ δ * |x - 0|
    simp only [sub_zero] at this
    --> this : |eval x p - κ x| ≤ δ * |x|
    exact this.trans (by gcongr)
  have bd x : |κ x| ≤ η⁻¹ := by
    have : 0 < x ^ 2 + η ^ 2 := by positivity
    rw [abs_div, abs_of_pos this, ← one_div, div_le_div_iff₀ this hη, ← sq_abs x]
    --> ⊢ |x| * η ≤ 1 * (|x| ^ 2 + η ^ 2)
    nlinarith [sq_nonneg (|x| - η)]
  obtain ⟨ι, s, c, a, b, D, h1, h2, h3⟩ := gain_poly (N := N) p
  --> ι : Type;  s : Finset ι;  c : ι → ℝ;  a b : ι → ℕ;  D : ℝ → ℝ → ℝ → ℝ
  --> h1 : ∀ (x y z : ℝ), D x y z * (x - y) = eval (x - z) p - eval (y - z) p
  --> h2 : ∀ (x z : ℝ), D x x z = eval (x - z) (derivative p)
  --> h3 : ∀ (l : Fin N → ℝ), (gain s c a b fun n => ∑ i, l i ^ n) = ∑ i, ∑ j, ∑ k, (D (l i) (l j) (l k) - eval (l i - l j) p * eval (l i - l k) p) - ↑N * eval 0 (derivative p)
  refine ⟨ι, s, c, a, b, fun l hl => ?_⟩
  --> l : Fin N → ℝ;  hl : ∀ (i j : Fin N), |l i - l j| ≤ R
  have hD {x y z} (hx : |x - z| ≤ R) (hy : |y - z| ≤ R) : |D x y z - K (x - z) (y - z)| ≤ δ := by
    rcases eq_or_ne x y with rfl | h
    --> hy : |x - z| ≤ R  ⊢ |D x x z - K (x - z) (x - z)| ≤ δ
    · rw [h2]; /-> ⊢ |eval (x - z) (derivative p) - K (x - z) (x - z)| ≤ δ -/ exact (hq _ (abs_le.1 hx)).le
    --> h : x ≠ y
    refine le_of_mul_le_mul_right ?_ (abs_sub_pos.2 h)
    --> ⊢ |D x y z - K (x - z) (y - z)| * |x - y| ≤ δ * |x - y|
    rw [← abs_mul, sub_mul, h1]
    --> ⊢ |eval (x - z) p - eval (y - z) p - K (x - z) (y - z) * (x - y)| ≤ δ * |x - y|
    refine le_trans (le_of_eq (congrArg _ ?_)) ((lip hx hy).trans (by simp))
    --> ⊢ … = eval (x - z) p - κ (x - z) - (eval (y - z) p - κ (y - z))
    simp only [K, κ]; field_simp; /-> ⊢ (eval (x - z) p - eval (y - z) p) * ((x - z) ^ 2 + η ^ 2) * ((y - z) ^ 2 + η ^ 2) - (η ^ 2 - (x - z) * (y - z)) * (x - y) = ((y - z) ^ 2 + η ^ 2) * (eval (x - z) p * ((x - z) ^ 2 + η ^ 2) - (x - z)) - ((x - z) ^ 2 + η ^ 2) * (eval (y - z) p * ((y - z) ^ 2 + η ^ 2) - (y - z)) -/ ring
  have hP {x y} (hx : |x| ≤ R) (hy : |y| ≤ R) :
      p.eval x * p.eval y ≤ κ x * κ y + δ * R * (2 * η⁻¹ + δ * R) := by
    have m {u v A B : ℝ} (hu : |u| ≤ A) (hv : |v| ≤ B) : u * v ≤ A * B :=
      (le_abs_self _).trans (by rw [abs_mul]; gcongr; /-> u v A B : ℝ;  hu : |u| ≤ A;  hv : |v| ≤ B  ⊢ 0 ≤ A -/ exact (abs_nonneg _).trans hu)
    linarith [m (near hx) (near hy), m (near hx) (bd y), m (bd x) (near hy)]
  let f i j k := K (l i - l k) (l j - l k) - κ (l i - l j) * κ (l i - l k)
  have sym i j k : f i j k + f j k i + f k i j = 3 * tri η (l i) (l j) (l k) := by
    simp only [f, K, κ, tri, poi, sub_sq_comm (l j) (l i), sub_sq_comm (l k) (l i),
      sub_sq_comm (l k) (l j)]
    field_simp; /-> ⊢ (η ^ 2 - (l i - l k) * (l j - l k)) * ((l i - l j) ^ 2 + η ^ 2) - (l i - l k) * ((l j - l k) ^ 2 + η ^ 2) * (l i - l j) + (((l j - l k) ^ 2 + η ^ 2) * (η ^ 2 - (l j - l i) * (l k - l i)) - (l j - l k) * ((l i - l k) ^ 2 + η ^ 2) * (l j - l i)) + (((l i - l k) ^ 2 + η ^ 2) * (η ^ 2 - (l i - l j) * (l k - l j)) - ((l i - l j) ^ 2 + η ^ 2) * (l k - l i) * (l k - l j)) = η ^ 4 * 3 -/ ring
  have cy := cyclic f
  --> cy : ∑ i, ∑ j, ∑ l, (f i j l + f j l i + f l i j) = 3 * ∑ i, ∑ j, ∑ l, f i j l
  simp only [sym, ← mul_sum] at cy
  --> cy : 3 * ∑ i, ∑ i_1, ∑ i_2, tri η (l i) (l i_1) (l i_2) = 3 * ∑ i, ∑ j, ∑ l, f i j l
  have : ∑ i, ∑ j, ∑ k, (f i j k - (δ + δ * R * (2 * η⁻¹ + δ * R))) ≤
      ∑ i, ∑ j, ∑ k, (D (l i) (l j) (l k) - p.eval (l i - l j) * p.eval (l i - l k)) := by
    refine sum_le_sum fun i _ => sum_le_sum fun j _ => sum_le_sum fun k _ => ?_
    --> i : Fin N;  x✝² : i ∈ univ;  j : Fin N;  x✝¹ : j ∈ univ;  k : Fin N;  x✝ : k ∈ univ
    --> ⊢ f i j k - (δ + δ * R * (2 * η⁻¹ + δ * R)) ≤ D (l i) (l j) (l k) - eval (l i - l j) p * eval (l i - l k) p
    simp only [f]
    --> ⊢ K (l i - l k) (l j - l k) - κ (l i - l j) * κ (l i - l k) - (δ + δ * R * (2 * η⁻¹ + δ * R)) ≤ …
    linarith [(abs_le.1 (hD (hl i k) (hl j k))).1, hP (hl i j) (hl i k)]
  simp only [sum_sub_distrib, sum_const, card_univ, Fintype.card_fin, nsmul_eq_mul, h3] at this ⊢
  --> this : ∑ x, ∑ x_1, ∑ x_2, f x x_1 x_2 - ↑N * (↑N * (↑N * (δ + δ * R * (2 * η⁻¹ + δ * R)))) ≤ ∑ x, ∑ x_1, ∑ x_2, D (l x) (l x_1) (l x_2) - ∑ x, ∑ x_1, ∑ x_2, eval (l x - l x_1) p * eval (l x - l x_2) p
  --> ⊢ … ≤ ∑ x, ∑ x_1, ∑ x_2, D (l x) (l x_1) (l x_2) - ∑ x, ∑ x_1, ∑ x_2, eval (l x - l x_1) p * eval (l x - l x_2) p - ↑N * eval 0 (derivative p)
  have z := mul_le_mul_of_nonneg_left (abs_lt.1 (hq 0 (by simpa))).2.le N.cast_nonneg
  --> z : ↑N * (eval 0 (derivative p) - K 0 0) ≤ ↑N * δ
  rw [show K 0 0 = (η ^ 2)⁻¹ by simp only [K]; field_simp; ring] at z
  --> z : ↑N * (eval 0 (derivative p) - (η ^ 2)⁻¹) ≤ ↑N * δ
  rw [div_eq_mul_inv]; /-> ⊢ … - ↑N * (η ^ 2)⁻¹ - 1 ≤ … -/ linarith

/-- The bootstrap inequality for the resummed certificate, at any `N`. -/
theorem resummed {ψ : Coordinates N → ℝ} (hψ : ContDiff ℝ (⊤ : ℕ∞) ψ) (hc : HasCompactSupport ψ)
    {B η : ℝ} (hη : 0 < η) (h : ∀ x : Coordinates N, B ≤
      (∑ i, ∑ j, ∑ k, tri η (ev x i) (ev x j) (ev x k) - N / η ^ 2 - 1) / 2 + potential x) :
    B * ∫ x, ψ x ^ 2 ≤ ∫ x, (kinetic ψ x + potential x * ψ x ^ 2) := by
  obtain ⟨C, hC⟩ := hc.isCompact.bddAbove_image (f := fun x => mom x 2) (by unfold mom; /-> ⊢ ContinuousOn (fun x => (hermitian x ^ 2).trace.re) (tsupport ψ) -/ fun_prop)
  --> C : ℝ;  hC : C ∈ upperBounds ((fun x => mom x 2) '' tsupport ψ)
  obtain ⟨ι, s, c, a, b, H⟩ := resum (N := N) (R := √C + √C) hη (by positivity)
  --> ι : Type;  s : Finset ι;  c : ι → ℝ;  a b : ι → ℕ
  --> H : ∀ (l : Fin N → ℝ), (∀ (i j : Fin N), |l i - l j| ≤ √C + √C) → ∑ i, ∑ j, ∑ k, tri η (l i) (l j) (l k) - ↑N / η ^ 2 - 1 ≤ gain s c a b fun n => ∑ i, l i ^ n
  refine bootstrap s c a b hψ hc fun x hx => (h x).trans ?_
  --> x : Coordinates N;  hx : ψ x ≠ 0
  --> ⊢ (∑ i, ∑ j, ∑ k, tri η (ev x i) (ev x j) (ev x k) - ↑N / η ^ 2 - 1) / 2 + potential x ≤ gain s c a b (mom x) / 2 + potential x
  have bd i : |ev x i| ≤ √C := Real.abs_le_sqrt <| le_trans
    (by simp only [mom_eq]; /-> i : Fin N  ⊢ ev x i ^ 2 ≤ ∑ i, ev x i ^ 2 -/ exact single_le_sum (fun i _ => sq_nonneg (ev x i)) (mem_univ i))
    (hC ⟨x, subset_tsupport _ hx, rfl⟩)
  rw [funext (mom_eq x)]
  --> ⊢ … ≤ (gain s c a b fun x_1 => ∑ i, ev x i ^ x_1) / 2 + potential x
  linarith [H (ev x) fun i j => (abs_sub _ _).trans (add_le_add (bd i) (bd j))]

end Boot
end

/-! ## Sums of squares in the traces of `X` finish the lower bound -/
noncomputable section
namespace Boot
open Finset Filter Topology Real
variable {N : ℕ} {a b e : ℝ}

lemma poi_pos (ha : 0 < a) (x : ℝ) : 0 < poi a x := by unfold poi; positivity

lemma poi_zero (a : ℝ) : poi a 0 = a⁻¹ := by simp [poi, sq]

lemma poi_cont (ha : 0 < a) (x : ℝ) : Continuous fun u => poi a (x - u) :=
  .div (by fun_prop) (by fun_prop) fun _ => by positivity

lemma poi_eq (ha : 0 < a) (x : ℝ) : poi a x = a⁻¹ * (1 + (x / a) ^ 2)⁻¹ := by
  unfold poi; field_simp; /-> ⊢ a ^ 2 + x ^ 2 = x ^ 2 + a ^ 2 -/ ring

lemma poi_int (ha : 0 < a) (x : ℝ) : Integrable fun u => poi a (x - u) := by
  simp only [poi_eq ha]
  --> ⊢ Integrable (fun u => a⁻¹ * (1 + ((x - u) / a) ^ 2)⁻¹) volume
  exact ((integrable_inv_one_add_sq.comp_div ha.ne').comp_sub_left x).const_mul _

lemma poi_mass (ha : 0 < a) (x : ℝ) : ∫ u, poi a (x - u) = π := by
  rw [integral_sub_left_eq_self (poi a)]
  --> ⊢ ∫ (x : ℝ), poi a x ∂volume = π
  simp only [poi_eq ha, integral_const_mul]
  --> ⊢ a⁻¹ * ∫ (a_1 : ℝ), (1 + (a_1 / a) ^ 2)⁻¹ ∂volume = π
  rw [Measure.integral_comp_div fun x : ℝ => (1 + x ^ 2)⁻¹]
  --> ⊢ a⁻¹ * |a| • ∫ (y : ℝ), (1 + y ^ 2)⁻¹ = π
  simp [abs_of_pos ha, ha.ne']

lemma poi_int2 (ha : 0 < a) (hb : 0 < b) (x y : ℝ) :
    Integrable fun u => poi a (x - u) * poi b (y - u) := by
  refine (poi_int ha x).mul_bdd (c := b / b ^ 2) (poi_cont hb y).aestronglyMeasurable
    (.of_forall fun u => ?_)
  --> u : ℝ  ⊢ ‖poi b (y - u)‖ ≤ b / b ^ 2
  rw [norm_of_nonneg (poi_pos hb _).le, poi]
  --> ⊢ b / ((y - u) ^ 2 + b ^ 2) ≤ b / b ^ 2
  gcongr; /-> ⊢ b ^ 2 ≤ (y - u) ^ 2 + b ^ 2 -/ linarith [sq_nonneg (y - u)]

lemma poi_conv (ha : 0 < a) (hb : 0 < b) (x y : ℝ) :
    ∫ u, poi a (x - u) * poi b (y - u) = π * poi (a + b) (x - y) := by
  have key (A B L : ℝ) (F : ℝ → ℝ) (hl : Tendsto F (Bornology.cobounded ℝ) (𝓝 L))
      (hd : ∀ u, HasDerivAt F
        (poi a (x - u) * poi b (y - u) - (A * poi a (x - u) + B * poi b (y - u))) u)
      (h : A + B = poi (a + b) (x - y)) :
      ∫ u, poi a (x - u) * poi b (y - u) = π * poi (a + b) (x - y) := by
    have i1 := (poi_int ha x).const_mul A
    --> i1 : Integrable (fun x_1 => A * poi a (x - x_1)) volume
    have i2 := (poi_int hb y).const_mul B
    --> i2 : Integrable (fun x => B * poi b (y - x)) volume
    have := integral_of_hasDerivAt_of_tendsto hd ((poi_int2 ha hb x y).sub (i1.add i2))
      (hl.mono_left (by simp)) (hl.mono_left (by simp))
    --> this : ∫ (x_1 : ℝ), poi a (x - x_1) * poi b (y - x_1) - (A * poi a (x - x_1) + B * poi b (y - x_1)) = L - L
    rw [integral_sub (poi_int2 ha hb x y) (i1.fun_add i2), integral_add i1 i2, integral_const_mul,
      integral_const_mul, poi_mass ha, poi_mass hb] at this
    --> this : (∫ (a_1 : ℝ), poi a (x - a_1) * poi b (y - a_1)) - (A * π + B * π) = L - L
    rw [← h]; /-> ⊢ ∫ (u : ℝ), poi a (x - u) * poi b (y - u) = π * (A + B) -/ linarith
  have lim (F G : ℝ → ℝ) (hG : ContinuousAt G 0) (h : ∀ u ≠ 0, G u⁻¹ = F u) :
      Tendsto F (Bornology.cobounded ℝ) (𝓝 (G 0)) :=
    (hG.tendsto.comp tendsto_inv₀_cobounded).congr' ((Bornology.eventually_ne_cobounded 0).mono h)
  have dq (x a u : ℝ) : HasDerivAt (fun u => (x - u) ^ 2 + a ^ 2) (2 * (u - x)) u :=
    ((((hasDerivAt_id' u).const_sub x).fun_pow 2).add_const _).congr_deriv (by push_cast; /-> ha : 0 < a✝;  key : ∀ (A B L : ℝ) (F : ℝ → ℝ), … → (∀ (u : ℝ), HasDerivAt F (poi a✝ (x✝ - u) * poi b (y - u) - (A * poi a✝ (x✝ - u) + B * poi b (y - u))) u) → A + B = poi (a✝ + b) (x✝ - y) → ∫ (u : ℝ), poi a✝ (x✝ - u) * poi b (y - u) = π * poi (a✝ + b) (x✝ - y);  u : ℝ  ⊢ 2 * (x - u) ^ 1 * -1 = 2 * (u - x) -/ ring)
  by_cases h : (x - y) ^ 2 + (a - b) ^ 2 = 0
  --> h : (x - y) ^ 2 + (a - b) ^ 2 = 0
  · obtain ⟨rfl, rfl⟩ : x = y ∧ a = b := by
      simpa [sub_eq_zero] using (add_eq_zero_iff_of_nonneg (sq_nonneg _) (sq_nonneg _)).1 h
    --> ⊢ ∫ (u : ℝ), poi a (x - u) * poi a (x - u) = π * poi (a + a) (x - x)
    refine key (a + a)⁻¹ 0 _ _ (lim (fun u => (u - x) / 2 / ((x - u) ^ 2 + a ^ 2))
      (fun w => w * (1 - x * w) / 2 / ((x * w - 1) ^ 2 + (a * w) ^ 2))
      (by fun_prop (disch := simp)) fun u hu => by field_simp) (fun u => ?_) (by simp [poi_zero])
    --> u : ℝ
    --> ⊢ HasDerivAt (fun u => (u - x) / 2 / ((x - u) ^ 2 + a ^ 2)) (poi a (x - u) * poi a (x - u) - ((a + a)⁻¹ * poi a (x - u) + 0 * poi a (x - u))) u
    refine ((((hasDerivAt_id' u).sub_const x).div_const 2).fun_div (dq x a u)
      (by positivity)).congr_deriv ?_
    --> ⊢ (1 / 2 * ((x - u) ^ 2 + a ^ 2) - (u - x) / 2 * (2 * (u - x))) / ((x - u) ^ 2 + a ^ 2) ^ 2 = poi a (x - u) * poi a (x - u) - …
    unfold poi; field_simp; /-> ⊢ ((x - u) ^ 2 + a ^ 2 - 2 * (u - x) ^ 2) * (1 + 1) = 2 * (a ^ 2 * (1 + 1) - ((x - u) ^ 2 + a ^ 2) * (1 + a * (1 + 1) * 0)) -/ ring
  --> h : ¬(x - y) ^ 2 + (a - b) ^ 2 = 0
  let D := ((x - y) ^ 2 + (a - b) ^ 2) * ((x - y) ^ 2 + (a + b) ^ 2)
  refine key (b * ((x - y) ^ 2 + b ^ 2 - a ^ 2) / D) (a * ((x - y) ^ 2 + a ^ 2 - b ^ 2) / D) _ _
    (lim (fun u => a * b * (x - y) / D * log (((y - u) ^ 2 + b ^ 2) / ((x - u) ^ 2 + a ^ 2)))
    (fun w => a * b * (x - y) / D *
      log (((y * w - 1) ^ 2 + (b * w) ^ 2) / ((x * w - 1) ^ 2 + (a * w) ^ 2)))
    (by fun_prop (disch := simp)) fun u hu => by congr 2; field_simp) (fun u => ?_) ?_
  --> u : ℝ
  --> ⊢ HasDerivAt (fun u => a * b * (x - y) / D * log (((y - u) ^ 2 + b ^ 2) / ((x - u) ^ 2 + a ^ 2))) (poi a (x - u) * poi b (y - u) - (b * ((x - y) ^ 2 + b ^ 2 - a ^ 2) / D * poi a (x - u) + a * ((x - y) ^ 2 + a ^ 2 - b ^ 2) / D * poi b (y - u))) u
  · refine ((((dq y b u).fun_div (dq x a u) (by positivity)).log
      (by positivity)).const_mul _).congr_deriv ?_
    --> ⊢ a * b * (x - y) / D * ((2 * (u - y) * ((x - u) ^ 2 + a ^ 2) - ((y - u) ^ 2 + b ^ 2) * (2 * (u - x))) / ((x - u) ^ 2 + a ^ 2) ^ 2 / …) = poi a (x - u) * poi b (y - u) - …
    simp only [poi, D]; field_simp; /-> ⊢ (x - y) * 2 * ((u - y) * ((x - u) ^ 2 + a ^ 2) - ((y - u) ^ 2 + b ^ 2) * (u - x)) = ((x - y) ^ 2 + (a - b) ^ 2) * ((x - y) ^ 2 + (a + b) ^ 2) - (((y - u) ^ 2 + b ^ 2) * ((x - y) ^ 2 + b ^ 2 - a ^ 2) + ((x - u) ^ 2 + a ^ 2) * ((x - y) ^ 2 + a ^ 2 - b ^ 2)) -/ ring
  --> ⊢ b * ((x - y) ^ 2 + b ^ 2 - a ^ 2) / D + a * ((x - y) ^ 2 + a ^ 2 - b ^ 2) / D = poi (a + b) (x - y)
  · simp only [poi, D]; field_simp; /-> ⊢ b * ((x - y) ^ 2 + b ^ 2 - a ^ 2) + a * ((x - y) ^ 2 + a ^ 2 - b ^ 2) = ((x - y) ^ 2 + (a - b) ^ 2) * (a + b) -/ ring

lemma poi_gram (ha : 0 < a) {ι : Type} [Fintype ι] (w : ι → ι → ℝ) (l : ι → ℝ) :
    (Integrable fun u => ∑ i, ∑ j, w i j * (poi a (l i - u) * poi a (l j - u))) ∧
    ∫ u, ∑ i, ∑ j, w i j * (poi a (l i - u) * poi a (l j - u)) =
      π * ∑ i, ∑ j, w i j * poi (a + a) (l i - l j) := by
  have I i j := (poi_int2 ha ha (l i) (l j)).const_mul (w i j)
  --> I : ∀ (i j : ι), Integrable (fun x => w i j * (poi a (l i - x) * poi a (l j - x))) volume
  have J i := integrable_finsetSum univ fun j _ => I i j
  --> J : ∀ (i : ι), Integrable (fun a_1 => ∑ i_1, w i i_1 * (poi a (l i - a_1) * poi a (l i_1 - a_1))) volume
  refine ⟨integrable_finsetSum _ fun i _ => J i, ?_⟩
  --> ⊢ ∫ (u : ℝ), ∑ i, ∑ j, w i j * (poi a (l i - u) * poi a (l j - u)) = π * ∑ i, ∑ j, w i j * poi (a + a) (l i - l j)
  rw [integral_finsetSum _ fun i _ => J i]
  --> ⊢ ∑ i, ∫ (a_1 : ℝ), ∑ i_1, w i i_1 * (poi a (l i - a_1) * poi a (l i_1 - a_1)) = …
  simp only [integral_finsetSum _ fun j _ => I _ j, integral_const_mul, poi_conv ha ha, mul_sum,
    mul_left_comm π]

/-- The integral of the square `(tr w(X) poi a (X - u) - c poi b (z - u))²`. -/
lemma poi_square (ha : 0 < a) (hb : 0 < b) (w l : Fin N → ℝ) (z c : ℝ) :
    2 * c * ∑ i, w i * poi (a + b) (l i - z) ≤
      ∑ i, ∑ j, w i * w j * poi (a + a) (l i - l j) + c ^ 2 * (b + b)⁻¹ := by
  obtain ⟨i1, e1⟩ := poi_gram ha (fun i j => w i * w j) l
  --> i1 : Integrable (fun u => ∑ i, ∑ j, w i * w j * (poi a (l i - u) * poi a (l j - u))) volume
  --> e1 : ∫ (u : ℝ), ∑ i, ∑ j, w i * w j * (poi a (l i - u) * poi a (l j - u)) = π * ∑ i, ∑ j, w i * w j * poi (a + a) (l i - l j)
  have i2 i := (poi_int2 ha hb (l i) z).const_mul (w i)
  --> i2 : ∀ (i : Fin N), Integrable (fun x => w i * (poi a (l i - x) * poi b (z - x))) volume
  have i3 := (poi_int2 hb hb z z).const_mul (c ^ 2)
  --> i3 : Integrable (fun x => c ^ 2 * (poi b (z - x) * poi b (z - x))) volume
  have := integral_mono ((integrable_finsetSum univ fun i _ => i2 i).const_mul (2 * c))
    (i1.fun_add i3) fun u => by
      --> u : ℝ
      --> ⊢ 2 * c * ∑ i, w i * (poi a (l i - u) * poi b (z - u)) ≤ ∑ i, ∑ j, w i * w j * (poi a (l i - u) * poi a (l j - u)) + c ^ 2 * (poi b (z - u) * poi b (z - u))
      simp only [mul_mul_mul_comm (w _) (w _), ← sum_mul_sum]
      --> ⊢ … ≤ (∑ i, w i * poi a (l i - u)) * ∑ i, w i * poi a (l i - u) + …
      simp only [← mul_assoc, ← sum_mul]
      --> ⊢ (2 * c * ∑ i, w i * poi a (l i - u)) * poi b (z - u) ≤ … + c ^ 2 * poi b (z - u) * poi b (z - u)
      linarith [sq_nonneg (∑ i, w i * poi a (l i - u) - c * poi b (z - u))]
  --> this : ∫ (x : ℝ), 2 * c * ∑ i, w i * (poi a (l i - x) * poi b (z - x)) ≤ ∫ (x : ℝ), ∑ i, ∑ j, w i * w j * (poi a (l i - x) * poi a (l j - x)) + c ^ 2 * (poi b (z - x) * poi b (z - x))
  rw [integral_add i1 i3, e1, integral_const_mul, integral_finsetSum _ fun i _ => i2 i] at this
  --> this : 2 * c * ∑ i, ∫ (a_1 : ℝ), w i * (poi a (l i - a_1) * poi b (z - a_1)) ≤ π * ∑ i, ∑ j, w i * w j * poi (a + a) (l i - l j) + ∫ (a : ℝ), c ^ 2 * (poi b (z - a) * poi b (z - a))
  simp only [integral_const_mul, poi_conv ha hb, poi_conv hb hb, sub_self, poi_zero,
    mul_left_comm (w _) π, ← mul_sum] at this
  --> this : 2 * c * (π * ∑ i, w i * poi (a + b) (l i - z)) ≤ … + c ^ 2 * (π * (b + b)⁻¹)
  exact le_of_mul_le_mul_left (by linarith) pi_pos

def smooth (e : ℝ) (h : ℝ → ℝ) (x : ℝ) : ℝ :=
  6 * e / π * ∫ u, h u * (poi e (x - u) * poi (5 * e) (x - u))

/-- The cubic form in traces is a single trace, plus a constant, plus squares. -/
lemma tangent (he : 0 < e) {h : ℝ → ℝ} {M ω : ℝ} (hm : Measurable h) (hM : ∀ u, ‖h u‖ ≤ M)
    (h2 : Integrable fun u => h u ^ 2) (hω : 0 ≤ ω) (W l : Fin N → ℝ) :
    ω * ∑ i, (4 * W i * smooth e h (l i) - W i ^ 4) / 3 - 2 / (3 * π) * ∫ u, h u ^ 2 ≤
      ω ^ 3 * ∑ i, ∑ j, ∑ k, tri (e + e) (l i) (l j) (l k) := by
  have e2 : 0 < 2 * e := by positivity
  have e3 : 0 < 3 * e := by positivity
  let q i j := ω * W i * (ω * W j) * poi (4 * e) (l i - l j)
  have s1 : 4 * e * ∑ i, ∑ j, q i j * poi (e + e) (l i - l j) ≤
      ω ^ 3 * ∑ i, ∑ j, ∑ k, tri (e + e) (l i) (l j) (l k) + ω * ∑ i, W i ^ 4 / 3 := by
    let r i j := (ω * W i) ^ 2 * (poi (e + e) (l j - l i) * poi (4 * e) (l j - l i))
    have : ∑ i, ∑ j, q i j * poi (e + e) (l i - l j) ≤ ∑ i, ∑ j, (r i j + r j i) / 2 := by
      refine sum_le_sum fun i _ => sum_le_sum fun j _ => ?_
      --> i : Fin N;  x✝¹ : i ∈ univ;  j : Fin N;  x✝ : j ∈ univ
      --> ⊢ q i j * poi (e + e) (l i - l j) ≤ (r i j + r j i) / 2
      have s a : poi a (l j - l i) = poi a (l i - l j) := by rw [poi, poi, sub_sq_comm]
      have : 0 ≤ (ω * W i - ω * W j) ^ 2 * poi (e + e) (l i - l j) * poi (4 * e) (l i - l j) := by
        unfold poi; /-> ⊢ 0 ≤ (ω * W i - ω * W j) ^ 2 * ((e + e) / ((l i - l j) ^ 2 + (e + e) ^ 2)) * (4 * e / ((l i - l j) ^ 2 + (4 * e) ^ 2)) -/ positivity
      simp only [q, r, s]; /-> ⊢ ω * W i * (ω * W j) * poi (4 * e) (l i - l j) * poi (e + e) (l i - l j) ≤ ((ω * W i) ^ 2 * (poi (e + e) (l i - l j) * poi (4 * e) (l i - l j)) + (ω * W j) ^ 2 * (poi (e + e) (l i - l j) * poi (4 * e) (l i - l j))) / 2 -/ linarith
    simp only [← sum_div, sum_add_distrib] at this
    --> this : ∑ i, ∑ j, q i j * poi (e + e) (l i - l j) ≤ (∑ x, ∑ x_1, r x x_1 + ∑ x, ∑ x_1, r x_1 x) / 2
    rw [sum_comm (f := fun i j => r j i), add_self_div_two] at this
    --> this : ∑ i, ∑ j, q i j * poi (e + e) (l i - l j) ≤ ∑ x, ∑ x_1, r x x_1
    grw [this]
    --> ⊢ 4 * e * ∑ x, ∑ x_1, r x x_1 ≤ ω ^ 3 * ∑ i, ∑ j, ∑ k, tri (e + e) (l i) (l j) (l k) + ω * ∑ i, W i ^ 4 / 3
    rw [mul_sum, mul_sum, mul_sum, ← sum_add_distrib]
    --> ⊢ ∑ i, 4 * e * ∑ x, r i x ≤ ∑ x, (ω ^ 3 * ∑ j, ∑ k, tri (e + e) (l x) (l j) (l k) + ω * (W x ^ 4 / 3))
    refine sum_le_sum fun i _ => ?_
    --> i : Fin N;  x✝ : i ∈ univ
    --> ⊢ 4 * e * ∑ x, r i x ≤ ω ^ 3 * ∑ j, ∑ k, tri (e + e) (l i) (l j) (l k) + ω * (W i ^ 4 / 3)
    convert! mul_le_mul_of_nonneg_left (poi_square he e3 (fun j => ω * poi (e + e) (l j - l i)) l
      (l i) (W i ^ 2)) (mul_nonneg e2.le hω) using 1
    --> ⊢ 4 * e * ∑ x, r i x = 2 * e * ω * (2 * W i ^ 2 * ∑ i_1, ω * poi (e + e) (l i_1 - l i) * poi (e + 3 * e) (l i_1 - l i))
    · simp only [mul_sum, r, show e + 3 * e = 4 * e by ring]; congr! 1; /-> a✝ : x✝ ∈ univ  ⊢ 4 * e * ((ω * W i) ^ 2 * (poi (e + e) (l x✝ - l i) * poi (4 * e) (l x✝ - l i))) = 2 * e * ω * (2 * W i ^ 2 * (ω * poi (e + e) (l x✝ - l i) * poi (4 * e) (l x✝ - l i))) -/ ring
    --> ⊢ … = 2 * e * ω * (∑ i_1, ∑ j, ω * poi (e + e) (l i_1 - l i) * (ω * poi (e + e) (l j - l i)) * poi (e + e) (l i_1 - l j) + (W i ^ 2) ^ 2 * (3 * e + 3 * e)⁻¹)
    · simp only [mul_add, mul_sum, tri]; congr! 1
      --> ⊢ ∑ x, ∑ i_1, ω ^ 3 * ((e + e) * poi (e + e) (l x - l i) * poi (e + e) (l i_1 - l i) * poi (e + e) (l x - l i_1)) = ∑ x, ∑ i_1, 2 * e * ω * (ω * poi (e + e) (l x - l i) * (ω * poi (e + e) (l i_1 - l i)) * poi (e + e) (l x - l i_1))
      · congr! 2; /-> a✝¹ : x✝¹ ∈ univ;  a✝ : x✝ ∈ univ  ⊢ ω ^ 3 * ((e + e) * poi (e + e) (l x✝¹ - l i) * poi (e + e) (l x✝ - l i) * poi (e + e) (l x✝¹ - l x✝)) = 2 * e * ω * (ω * poi (e + e) (l x✝¹ - l i) * (ω * poi (e + e) (l x✝ - l i)) * poi (e + e) (l x✝¹ - l x✝)) -/ ring
      --> ⊢ ω * (W i ^ 4 / 3) = 2 * e * ω * ((W i ^ 2) ^ 2 * (3 * e + 3 * e)⁻¹)
      · field_simp; /-> ⊢ ω * W i ^ 4 * (1 + 1) = ω * W i ^ 4 * 2 -/ ring
  obtain ⟨i1, e1⟩ := poi_gram he q l
  --> i1 : Integrable (fun u => ∑ i, ∑ j, q i j * (poi e (l i - u) * poi e (l j - u))) volume
  --> e1 : ∫ (u : ℝ), ∑ i, ∑ j, q i j * (poi e (l i - u) * poi e (l j - u)) = π * ∑ i, ∑ j, q i j * poi (e + e) (l i - l j)
  have i2 i := ((poi_int2 he (b := 5 * e) (by positivity) (l i) (l i)).bdd_mul
    hm.aestronglyMeasurable (.of_forall hM)).const_mul (2 * ω * W i)
  --> i2 : ∀ (i : Fin N), Integrable (fun x => 2 * ω * W i * (h x * (poi e (l i - x) * poi (5 * e) (l i - x)))) volume
  have i3 := h2.mul_const (3 * e + 3 * e)⁻¹
  --> i3 : Integrable (fun x => h x ^ 2 * (3 * e + 3 * e)⁻¹) volume
  have s2 := integral_mono (integrable_finsetSum univ fun i _ => i2 i) (i1.fun_add i3) fun u => by
    --> u : ℝ
    --> ⊢ ∑ i, 2 * ω * W i * (h u * (poi e (l i - u) * poi (5 * e) (l i - u))) ≤ ∑ i, ∑ j, q i j * (poi e (l i - u) * poi e (l j - u)) + h u ^ 2 * (3 * e + 3 * e)⁻¹
    convert! poi_square e2 e3 (fun i => ω * W i * poi e (l i - u)) l u (h u) using 1
    --> ⊢ … = 2 * h u * ∑ i, ω * W i * poi e (l i - u) * poi (2 * e + 3 * e) (l i - u)
    · simp only [mul_sum, show 2 * e + 3 * e = 5 * e by ring]; congr! 1; /-> x✝ : Fin N;  a✝ : x✝ ∈ univ  ⊢ 2 * ω * W x✝ * (h u * (poi e (l x✝ - u) * poi (5 * e) (l x✝ - u))) = 2 * h u * (ω * W x✝ * poi e (l x✝ - u) * poi (5 * e) (l x✝ - u)) -/ ring
    --> ⊢ … = ∑ i, ∑ j, ω * W i * poi e (l i - u) * (ω * W j * poi e (l j - u)) * poi (2 * e + 2 * e) (l i - l j) + h u ^ 2 * (3 * e + 3 * e)⁻¹
    · simp only [q, show 2 * e + 2 * e = 4 * e by ring]; congr! 3; /-> x✝¹ : Fin N;  a✝¹ : x✝¹ ∈ univ;  x✝ : Fin N;  a✝ : x✝ ∈ univ  ⊢ ω * W x✝¹ * (ω * W x✝) * poi (4 * e) (l x✝¹ - l x✝) * (poi e (l x✝¹ - u) * poi e (l x✝ - u)) = ω * W x✝¹ * poi e (l x✝¹ - u) * (ω * W x✝ * poi e (l x✝ - u)) * poi (4 * e) (l x✝¹ - l x✝) -/ ring
  --> s2 : ∫ (x : ℝ), ∑ i, 2 * ω * W i * (h x * (poi e (l i - x) * poi (5 * e) (l i - x))) ≤ ∫ (x : ℝ), ∑ i, ∑ j, q i j * (poi e (l i - x) * poi e (l j - x)) + h x ^ 2 * (3 * e + 3 * e)⁻¹
  rw [integral_add i1 i3, e1, integral_mul_const, integral_finsetSum _ fun i _ => i2 i] at s2
  --> s2 : ∑ i, ∫ (a : ℝ), 2 * ω * W i * (h a * (poi e (l i - a) * poi (5 * e) (l i - a))) ≤ π * ∑ i, ∑ j, q i j * poi (e + e) (l i - l j) + (∫ (a : ℝ), h a ^ 2) * (3 * e + 3 * e)⁻¹
  have sm x : ∫ u, h u * (poi e (x - u) * poi (5 * e) (x - u)) = π / (6 * e) * smooth e h x := by
    unfold smooth; /-> ⊢ … = π / (6 * e) * (6 * e / π * ∫ (u : ℝ), h u * (poi e (x - u) * poi (5 * e) (x - u))) -/ field_simp
  simp only [integral_const_mul, sm] at s2
  --> s2 : ∑ x, 2 * ω * W x * (π / (6 * e) * smooth e h (l x)) ≤ …
  have re (p q : ℝ) : 2 * ω * p * (π / (6 * e) * q) = ω * π / (3 * e) * (p * q) := by ring
  simp only [re, ← mul_sum] at s2
  --> s2 : ω * π / (3 * e) * ∑ i, W i * smooth e h (l i) ≤ …
  simp only [sub_div, sum_sub_distrib, mul_assoc (4 : ℝ), ← sum_div, ← mul_sum] at s1 ⊢
  --> s1 : 4 * (e * …) ≤ … + ω * ((∑ i, W i ^ 4) / 3)
  --> ⊢ ω * ((4 * ∑ i, W i * smooth e h (l i)) / 3 - (∑ i, W i ^ 4) / 3) - 2 / (3 * π) * ∫ (u : ℝ), h u ^ 2 ≤ …
  linear_combination (norm := skip) s1 + 4 * e / π * s2
  --> ⊢ (… - 2 / (3 * π) * ∫ (u : ℝ), h u ^ 2) + (… + ω * ((∑ i, W i ^ 4) / 3) + 4 * e / π * (π * ∑ i, ∑ j, q i j * poi (e + e) (l i - l j) + (∫ (a : ℝ), h a ^ 2) * (3 * e + 3 * e)⁻¹)) - (ω ^ 3 * ∑ i, ∑ j, ∑ k, tri (e + e) (l i) (l j) (l k) + (4 * (e * ∑ i, ∑ j, q i j * poi (e + e) (l i - l j)) + 4 * e / π * (ω * π / (3 * e) * ∑ i, W i * smooth e h (l i)))) ≤ 0
  apply le_of_eq
  generalize ∑ i, ∑ j, q i j * poi (e + e) (l i - l j) = A
  --> A : ℝ  ⊢ … + (… + 4 * e / π * (π * A + …)) - (… + (4 * (e * A) + …)) = 0
  field_simp; ring

lemma smooth_ge {h : ℝ → ℝ} (hc : Continuous h) (hs : HasCompactSupport h) {ε : ℝ} (hε : 0 < ε) :
    ∃ e > 0, ∀ x, h x - 2 * ε ≤ smooth e h x := by
  obtain ⟨M, hM⟩ := hs.exists_bound_of_continuous hc
  --> M : ℝ;  hM : ∀ (x : ℝ), ‖h x‖ ≤ M
  obtain ⟨δ, hδ, H⟩ := Metric.uniformContinuous_iff.1 (hs.uniformContinuous_of_continuous hc) ε hε
  --> δ : ℝ;  hδ : δ > 0;  H : ∀ ⦃a b : ℝ⦄, dist a b < δ → dist (h a) (h b) < ε
  have M0 := (norm_nonneg _).trans (hM 0)
  --> M0 : 0 ≤ M
  obtain ⟨C, C0, hC⟩ : ∃ C ≥ 0, ∀ x u, h x - ε ≤ h u + C * (x - u) ^ 2 := by
    refine ⟨2 * M / δ ^ 2, by positivity, fun x u => ?_⟩
    --> x u : ℝ  ⊢ h x - ε ≤ h u + 2 * M / δ ^ 2 * (x - u) ^ 2
    rcases lt_or_ge |x - u| δ with k | k
    --> k : |x - u| < δ
    · linarith [(abs_lt.1 (H k)).2, show 0 ≤ 2 * M / δ ^ 2 * (x - u) ^ 2 by positivity]
    --> k : δ ≤ |x - u|
    · grw [← sq_abs (x - u), ← k]
      --> ⊢ h x - ε ≤ h u + 2 * M / δ ^ 2 * δ ^ 2
      rw [div_mul_cancel₀ _ (by positivity)]
      --> ⊢ h x - ε ≤ h u + 2 * M
      linarith [(abs_le.1 (hM x)).2, (abs_le.1 (hM u)).1]
  obtain ⟨e, he, h1⟩ : ∃ e > (0 : ℝ), 30 * C * e ^ 2 < ε :=
    (ContinuousAt.eventually_lt (by fun_prop) continuousAt_const (by simpa)).exists_gt
  refine ⟨e, he, fun x => ?_⟩
  --> x : ℝ
  have e5 : 0 < 5 * e := by positivity
  have i0 := poi_int2 he e5 x x
  --> i0 : Integrable (fun u => poi e (x - u) * poi (5 * e) (x - u)) volume
  have i1 := i0.bdd_mul hc.aestronglyMeasurable (.of_forall hM)
  --> i1 : Integrable (fun x_1 => h x_1 * (poi e (x - x_1) * poi (5 * e) (x - x_1))) volume
  have i2 := (poi_int he x).const_mul (C * (5 * e))
  --> i2 : Integrable (fun x_1 => C * (5 * e) * poi e (x - x_1)) volume
  have := integral_mono (i0.const_mul (h x - ε)) (i1.fun_add i2) fun u => by
    --> u : ℝ
    --> ⊢ (h x - ε) * (poi e (x - u) * poi (5 * e) (x - u)) ≤ h u * (poi e (x - u) * poi (5 * e) (x - u)) + C * (5 * e) * poi e (x - u)
    have : h x - ε ≤ h u + C * ((x - u) ^ 2 + (5 * e) ^ 2) := by nlinarith [hC x u]
    refine (mul_le_mul_of_nonneg_right this (mul_pos (poi_pos he _) (poi_pos e5 _)).le).trans_eq ?_
    --> ⊢ (h u + C * ((x - u) ^ 2 + (5 * e) ^ 2)) * … = …
    simp only [poi]; /-> ⊢ … * (e / ((x - u) ^ 2 + e ^ 2) * (5 * e / ((x - u) ^ 2 + (5 * e) ^ 2))) = h u * (e / ((x - u) ^ 2 + e ^ 2) * (5 * e / ((x - u) ^ 2 + (5 * e) ^ 2))) + C * (5 * e) * (e / ((x - u) ^ 2 + e ^ 2)) -/ field_simp
  --> this : ∫ (x_1 : ℝ), (h x - ε) * (poi e (x - x_1) * poi (5 * e) (x - x_1)) ≤ ∫ (x_1 : ℝ), h x_1 * (poi e (x - x_1) * poi (5 * e) (x - x_1)) + C * (5 * e) * poi e (x - x_1)
  rw [integral_add i1 i2, integral_const_mul, integral_const_mul, poi_mass he, poi_conv he e5,
    sub_self, poi_zero, ← sub_le_iff_le_add] at this
  --> this : (h x - ε) * (π * (e + 5 * e)⁻¹) - C * (5 * e) * π ≤ ∫ (a : ℝ), h a * (poi e (x - a) * poi (5 * e) (x - a))
  unfold smooth; grw [← this]
  --> ⊢ h x - 2 * ε ≤ 6 * e / π * ((h x - ε) * (π * (e + 5 * e)⁻¹) - C * (5 * e) * π)
  field_simp; /-> ⊢ (h x - 2 * ε) * (1 + 5) ≤ 6 * (h x - ε - e ^ 2 * 5 * (1 + 5) * C) -/ linarith

/-- A pointwise inequality in one real variable gives a bound at large `N`. -/
theorem claim_of_tangent (he : 0 < e) {h : ℝ → ℝ} {M μ : ℝ} (hm : Measurable h)
    (hM : ∀ u, ‖h u‖ ≤ M) (h2 : Integrable fun u => h u ^ 2)
    (H : ∀ x, ∃ W, μ ≤ vv x + (4 * W * smooth e h x - W ^ 4) / 3 / 2)
    (hb : b < μ - (∫ u, h u ^ 2) / (3 * π)) : Claim b := by
  choose W hW using H
  --> W : ℝ → ℝ;  hW : ∀ (x : ℝ), μ ≤ vv x + (4 * W x * smooth e h x - W x ^ 4) / 3 / 2
  filter_upwards [eventually_gt_atTop 0, (((tendsto_pow_atTop two_ne_zero).comp
    tendsto_natCast_atTop_atTop).const_mul_atTop (sub_pos.2 hb)).eventually_ge_atTop
    ((1 / (e + e) ^ 2 + 1) / 2)] with N hN big ψ hψ hc
  --> N : ℕ;  hN : 0 < N
  --> big : (1 / (e + e) ^ 2 + 1) / 2 ≤ (μ - (∫ (u : ℝ), h u ^ 2) / (3 * π) - b) * ((fun x => x ^ 2) ∘ Nat.cast) N
  --> ψ : Coordinates N → ℝ;  hψ : ContDiff ℝ (↑⊤) ψ;  hc : HasCompactSupport ψ
  --> ⊢ b * ↑N ^ 2 * ∫ (x : Coordinates N), ψ x ^ 2 ≤ ∫ (x : Coordinates N), kinetic ψ x + potential x * ψ x ^ 2
  have N0 : (0 : ℝ) < N := by exact_mod_cast hN
  have r0 := sqrt_pos.2 N0
  --> r0 : 0 < √↑N
  have r2 := sq_sqrt N0.le
  --> r2 : √↑N ^ 2 = ↑N
  refine resummed hψ hc (η := √N * (e + e)) (by positivity) fun x => ?_
  --> x : Coordinates N
  --> ⊢ b * ↑N ^ 2 ≤ (∑ i, ∑ j, ∑ k, tri (√↑N * (e + e)) (ev x i) (ev x j) (ev x k) - ↑N / (√↑N * (e + e)) ^ 2 - 1) / 2 + potential x
  rw [potential_eq hN]
  --> ⊢ b * ↑N ^ 2 ≤ … + ↑N * ∑ i, vv (ev x i / √↑N)
  generalize √(N : ℝ) = r at *
  --> r : ℝ;  r0 : 0 < r;  r2 : r ^ 2 = ↑N
  --> ⊢ b * ↑N ^ 2 ≤ (∑ i, ∑ j, ∑ k, tri (r * (e + e)) (ev x i) (ev x j) (ev x k) - ↑N / (r * (e + e)) ^ 2 - 1) / 2 + ↑N * ∑ i, vv (ev x i / r)
  have t := tangent he hm hM h2 (inv_pos.2 N0).le (fun i => W (ev x i / r)) fun i => ev x i / r
  --> t : (↑N)⁻¹ * ∑ i, (4 * W (ev x i / r) * smooth e h (ev x i / r) - W (ev x i / r) ^ 4) / 3 - 2 / (3 * π) * ∫ (u : ℝ), h u ^ 2 ≤ (↑N)⁻¹ ^ 3 * ∑ i, ∑ j, ∑ k, tri (e + e) (ev x i / r) (ev x j / r) (ev x k / r)
  have s := sum_le_sum (s := univ) fun i _ => hW (ev x i / r)
  --> s : ∑ i, μ ≤ ∑ i, (vv (ev x i / r) + (4 * W (ev x i / r) * smooth e h (ev x i / r) - W (ev x i / r) ^ 4) / 3 / 2)
  rw [sum_add_distrib, ← sum_div] at s
  --> s : ∑ i, μ ≤ ∑ x_1, vv (ev x x_1 / r) + (∑ i, …) / 2
  have sc x y z : tri (r * (e + e)) x y z = (N : ℝ)⁻¹ * tri (e + e) (x / r) (y / r) (z / r) := by
    simp only [tri, poi, ← r2]; /-> ⊢ r * (e + e) * (r * (e + e) / ((y - x) ^ 2 + (r * (e + e)) ^ 2)) * (r * (e + e) / ((z - x) ^ 2 + (r * (e + e)) ^ 2)) * (r * (e + e) / ((y - z) ^ 2 + (r * (e + e)) ^ 2)) = (r ^ 2)⁻¹ * ((e + e) * ((e + e) / ((y / r - x / r) ^ 2 + (e + e) ^ 2)) * ((e + e) / ((z / r - x / r) ^ 2 + (e + e) ^ 2)) * ((e + e) / ((y / r - z / r) ^ 2 + (e + e) ^ 2))) -/ field_simp
  simp only [sc, ← mul_sum, mul_pow r, r2, sum_const, card_univ, Fintype.card_fin, nsmul_eq_mul,
    Function.comp] at s big ⊢
  --> big : (1 / (e + e) ^ 2 + 1) / 2 ≤ (μ - (∫ (u : ℝ), h u ^ 2) / (3 * π) - b) * ↑N ^ 2
  --> s : ↑N * μ ≤ ∑ x_1, vv (ev x x_1 / r) + (∑ i, (4 * W (ev x i / r) * smooth e h (ev x i / r) - W (ev x i / r) ^ 4) / 3) / 2
  --> ⊢ b * ↑N ^ 2 ≤ ((↑N)⁻¹ * ∑ i, ∑ i_1, ∑ i_2, tri (e + e) (ev x i / r) (ev x i_1 / r) (ev x i_2 / r) - ↑N / (↑N * (e + e) ^ 2) - 1) / 2 + ↑N * ∑ i, vv (ev x i / r)
  linear_combination (norm := skip) (N : ℝ) * s + (N : ℝ) ^ 2 / 2 * t + big
  apply le_of_eq
  generalize ∑ i, ∑ j, ∑ k, tri (e + e) (ev x i / r) (ev x j / r) (ev x k / r) = A
  --> A : ℝ  ⊢ (long)
  field_simp; ring

/-- `π` times the spectral density that the optimal moments have. -/
def prof (μ x : ℝ) : ℝ := √(2 * (μ - vv x))

@[fun_prop] lemma prof_cont (μ : ℝ) : Continuous (prof μ) := by unfold prof; /-> ⊢ Continuous fun x => √(2 * (μ - vv x)) -/ fun_prop

lemma prof_supp (μ : ℝ) : HasCompactSupport (prof μ) := by
  have t : Tendsto (fun x : ℝ => x ^ 2) (cocompact ℝ) atTop := by
    simpa [Function.comp_def] using
      (tendsto_pow_atTop two_ne_zero).comp (tendsto_norm_cocompact_atTop (E := ℝ))
  rw [hasCompactSupport_iff_eventuallyEq, coclosedCompact_eq_cocompact]
  --> ⊢ prof μ =ᶠ[cocompact ℝ] 0
  filter_upwards [(t.atTop_mul_atTop₀ (tendsto_atTop_add_const_left _ (massSq / 2)
    (t.const_mul_atTop coupling_pos))).eventually_ge_atTop μ] with x hx
  --> x : ℝ;  hx : μ ≤ x ^ 2 * (massSq / 2 + coupling * x ^ 2)  ⊢ prof μ x = 0 x
  exact sqrt_eq_zero_of_nonpos (by unfold vv; /-> ⊢ 2 * (μ - (massSq / 2 * x ^ 2 + coupling * x ^ 4)) ≤ 0 -/ linarith)

/-- The bootstrap's lower bound, for any value `μ` of the multiplier of `tr 1 = N`. -/
theorem lower (μ : ℝ) (hb : b < μ - (∫ x, prof μ x ^ 3) / (3 * π)) : Claim b := by
  let W x := √(prof μ x)
  have W2 x : W x ^ 2 = prof μ x := sq_sqrt (sqrt_nonneg _)
  have Wc : Continuous W := by fun_prop
  have Ws : HasCompactSupport W := (prof_supp μ).comp_left sqrt_zero
  have hs : HasCompactSupport fun x => W x ^ 3 := Ws.comp_left (g := (· ^ 3)) (by simp)
  obtain ⟨A, hA⟩ := Ws.exists_bound_of_continuous Wc
  --> A : ℝ;  hA : ∀ (x : ℝ), ‖W x‖ ≤ A
  obtain ⟨M, hM⟩ := hs.exists_bound_of_continuous (by fun_prop)
  --> M : ℝ;  hM : ∀ (x : ℝ), ‖W x ^ 3‖ ≤ M
  obtain ⟨ε, hε, h⟩ : ∃ ε > (0 : ℝ), b < μ - 4 / 3 * ε * A - (∫ x, prof μ x ^ 3) / (3 * π) :=
    (ContinuousAt.eventually_lt continuousAt_const (by fun_prop) (by simpa)).exists_gt
  obtain ⟨e, he, H⟩ := smooth_ge (by fun_prop) hs hε
  --> e : ℝ;  he : e > 0;  H : ∀ (x : ℝ), W x ^ 3 - 2 * ε ≤ smooth e (fun x => W x ^ 3) x
  refine claim_of_tangent he (μ := μ - 4 / 3 * ε * A) (by fun_prop) hM
    (Continuous.integrable_of_hasCompactSupport (by fun_prop)
      (hs.comp_left (g := (· ^ 2)) (by simp))) (fun x => ⟨W x, ?_⟩)
    (by simpa only [pow_right_comm _ 3, W2] using h)
  --> x : ℝ  ⊢ μ - 4 / 3 * ε * A ≤ vv x + (4 * W x * smooth e (fun u => W u ^ 3) x - W x ^ 4) / 3 / 2
  have h4 : 2 * (μ - vv x) ≤ (W x ^ 2) ^ 2 := by rw [W2, prof, sq_sqrt']; /-> ⊢ 2 * (μ - vv x) ≤ max (2 * (μ - vv x)) 0 -/ exact le_max_left _ _
  linarith [mul_le_mul_of_nonneg_left (H x) (show 0 ≤ W x from sqrt_nonneg _),
    mul_le_mul_of_nonneg_left (abs_le.1 (hA x)).2 hε.le]

end Boot
end

/-! ## For the upper bound: the geometry of the unitary orbit of a master field -/
noncomputable section
namespace Boot
open Matrix Finset Filter Topology
variable {N : ℕ} {U V : Mat N} {a b γ : Fin N → ℝ}

def coord (A : Mat N) : Coordinates N := fun k => (A k.1 k.2).re + (A k.1 k.2).im

lemma herm_coord (U : Mat N) (a : Fin N → ℝ) : hermitian (coord (U * dg a * Uᴴ)) = U * dg a * Uᴴ := by
  have h : (U * dg a * Uᴴ).IsHermitian :=
    isHermitian_mul_mul_conjTranspose _ (isHermitian_diagonal_iff.2 fun i => Complex.conj_ofReal _)
  generalize U * dg a * Uᴴ = A at h
  --> A : Matrix (Fin N) (Fin N) ℂ;  h : A.IsHermitian  ⊢ hermitian (coord A) = A
  ext i j
  --> i j : Fin N  ⊢ hermitian (coord A) i j = A i j
  apply Complex.ext <;> simp [hermitian, coord, ← h.apply j i]; /-> ⊢ ((A i j).re + (A i j).im + ((A i j).re + -(A i j).im)) / 2 = (A i j).re -/ ring

lemma trace_dot (x y : Coordinates N) : (hermitian x * hermitian y).trace.re = x ⬝ᵥ y := by
  have e i j : (hermitian x i j * hermitian y j i).re =
      (x (i, j) * y (i, j) + x (j, i) * y (j, i)) / 2 := by simp [hermitian]; /-> ⊢ (x (i, j) + x (j, i)) / 2 * ((y (j, i) + y (i, j)) / 2) - (x (i, j) - x (j, i)) / 2 * ((y (j, i) - y (i, j)) / 2) = … -/ ring
  simp only [trace, diag_apply, Matrix.mul_apply, Complex.re_sum, e, ← sum_div, sum_add_distrib]
  --> ⊢ (∑ x_1, ∑ x_2, x (x_1, x_2) * y (x_1, x_2) + ∑ x_1, ∑ x_2, x (x_2, x_1) * y (x_2, x_1)) / 2 = x ⬝ᵥ y
  rw [dotProduct, ← Fintype.sum_prod_type fun k => x k * y k,
    ← Fintype.sum_prod_type_right fun k => x k * y k, add_self_div_two]

lemma trace_dg (a b : Fin N → ℝ) (W : Mat N) :
    (dg a * (W * dg b * Wᴴ)).trace.re = ∑ i, ∑ j, a i * b j * Complex.normSq (W i j) := by
  simp only [trace, diag_apply, dg, diagonal_mul]
  --> ⊢ (∑ i, ↑(a i) * ((W * diagonal fun i => ↑(b i)) * Wᴴ) i i).re = ∑ i, ∑ j, a i * b j * Complex.normSq (W i j)
  simp only [Matrix.mul_apply (N := Wᴴ), mul_diagonal, mul_sum, Complex.re_sum]
  --> ⊢ ∑ x, ∑ i, (↑(a x) * (W x i * ↑(b i) * Wᴴ i x)).re = ∑ i, ∑ j, a i * b j * Complex.normSq (W i j)
  congr! 2; simp [Complex.normSq_apply]; /-> x✝¹ : Fin N;  a✝¹ : x✝¹ ∈ univ;  x✝ : Fin N;  a✝ : x✝ ∈ univ  ⊢ a x✝¹ * ((W x✝¹ x✝).re * b x✝ * (W x✝¹ x✝).re + (W x✝¹ x✝).im * b x✝ * (W x✝¹ x✝).im) = a x✝¹ * b x✝ * ((W x✝¹ x✝).re * (W x✝¹ x✝).re + (W x✝¹ x✝).im * (W x✝¹ x✝).im) -/ ring

lemma row_sum (hU : Uᴴ * U = 1) (i) : ∑ j, Complex.normSq (U i j) = 1 := by
  simpa [Matrix.mul_apply, Complex.mul_conj] using
    congrArg (fun A : Mat N => (A i i).re) (mul_eq_one_comm.1 hU)

lemma unit_mul (hU : Uᴴ * U = 1) (hV : Vᴴ * V = 1) : (U * V)ᴴ * (U * V) = 1 := by
  rw [conjTranspose_mul, mul_assoc, ← mul_assoc Uᴴ, hU, one_mul, hV]

lemma trace_move (U A B : Mat N) : (U * A * Uᴴ * B).trace = (A * (Uᴴ * B * U)).trace := by
  simp only [mul_assoc, trace_mul_comm U]

lemma orb_orb (hU : Uᴴ * U = 1) (a b : Fin N → ℝ) :
    (U * dg a * Uᴴ * (U * dg b * Uᴴ)).trace.re = a ⬝ᵥ b := by
  rw [trace_move, ← mul_assoc Uᴴ, ← mul_assoc Uᴴ, mul_assoc _ _ U, hU]
  --> ⊢ (dg a * (1 * dg b * 1)).trace.re = a ⬝ᵥ b
  simp [dg, dotProduct]

lemma vonNeumann (ha : Monotone a) (hb : Monotone b) (hU : Uᴴ * U = 1) (hV : Vᴴ * V = 1) :
    (U * dg a * Uᴴ * (V * dg b * Vᴴ)).trace.re ≤ a ⬝ᵥ b := by
  have hW := unit_mul (U := Uᴴ) (by simpa using mul_eq_one_comm.1 hU) hV
  --> hW : (Uᴴ * V)ᴴ * (Uᴴ * V) = 1
  rw [trace_move, show Uᴴ * (V * dg b * Vᴴ) * U = Uᴴ * V * dg b * (Uᴴ * V)ᴴ by simp [mul_assoc],
    trace_dg]
  --> ⊢ ∑ i, ∑ j, a i * b j * Complex.normSq ((Uᴴ * V) i j) ≤ a ⬝ᵥ b
  generalize Uᴴ * V = W at hW
  --> W : Matrix (Fin N) (Fin N) ℂ;  hW : Wᴴ * W = 1
  --> ⊢ ∑ i, ∑ j, a i * b j * Complex.normSq (W i j) ≤ a ⬝ᵥ b
  obtain ⟨w, w0, w1, h⟩ := exists_eq_sum_perm_of_mem_doublyStochastic
    (M := of fun i j => Complex.normSq (W i j)) (mem_doublyStochastic_iff_sum.2
    ⟨fun _ _ => Complex.normSq_nonneg _, row_sum hW, fun j => by
      --> j : Fin N  ⊢ ∑ i, of (fun i j => Complex.normSq (W i j)) i j = 1
      simpa using row_sum (U := Wᴴ) (by simpa using mul_eq_one_comm.1 hW) j⟩)
  --> w : Equiv.Perm (Fin N) → ℝ;  w0 : ∀ (σ : Equiv.Perm (Fin N)), 0 ≤ w σ;  w1 : ∑ σ, w σ = 1
  --> h : ∑ σ, w σ • Equiv.Perm.permMatrix ℝ σ = of fun i j => Complex.normSq (W i j)
  have e i j := congrFun₂ h i j
  --> e : ∀ (i j : Fin N), (∑ σ, w σ • Equiv.Perm.permMatrix ℝ σ) i j = of (fun i j => Complex.normSq (W i j)) i j
  simp only [of_apply, Matrix.sum_apply] at e
  --> e : ∀ (i j : Fin N), ∑ c, (w c • Equiv.Perm.permMatrix ℝ c) i j = Complex.normSq (W i j)
  calc _ = ∑ σ, w σ * ∑ i, a i * b (σ i) := by
        simp only [← e, mul_sum]
        --> ⊢ ∑ x, ∑ x_1, ∑ i, a x * b x_1 * (w i • Equiv.Perm.permMatrix ℝ i) x x_1 = ∑ x, ∑ i, w x * (a i * b (x i))
        symm; rw [sum_comm]; refine sum_congr rfl fun i _ => ?_
        --> i : Fin N;  x✝ : i ∈ univ
        --> ⊢ ∑ x, w x * (a i * b (x i)) = ∑ x, ∑ i_1, a i * b x * (w i_1 • Equiv.Perm.permMatrix ℝ i_1) i x
        rw [sum_comm]; /-> ⊢ ∑ x, w x * (a i * b (x i)) = ∑ y, ∑ x, a i * b x * (w y • Equiv.Perm.permMatrix ℝ y) i x -/ simp [mul_comm]
    _ ≤ ∑ σ, w σ * a ⬝ᵥ b := sum_le_sum fun σ _ =>
        mul_le_mul_of_nonneg_left (ha.monovary hb).sum_mul_comp_perm_le_sum_mul (w0 σ)
    _ = _ := by rw [← sum_mul, w1, one_mul]

lemma dot_le {ι} [Fintype ι] (x : ι → ℝ) (i) : x i ^ 2 ≤ x ⬝ᵥ x :=
  (sq _).trans_le (single_le_sum (fun i _ => mul_self_nonneg (x i)) (mem_univ i))

lemma wielandt (x : Coordinates N) {y : Coordinates N} (hb : Monotone b) (hV : Vᴴ * V = 1)
    (hy : hermitian y = V * dg b * Vᴴ) (i) : (ev x - b) i ^ 2 ≤ (x - y) ⬝ᵥ (x - y) := by
  obtain ⟨U, ha, hU, hx⟩ := ev_spec x
  --> U : Mat N;  ha : Monotone (ev x);  hU : Uᴴ * U = 1;  hx : hermitian x = U * dg (ev x) * Uᴴ
  refine (dot_le _ i).trans ?_
  --> ⊢ (ev x - b) ⬝ᵥ (ev x - b) ≤ (x - y) ⬝ᵥ (x - y)
  simp only [sub_dotProduct, dotProduct_sub]
  --> ⊢ ev x ⬝ᵥ ev x - b ⬝ᵥ ev x - (ev x ⬝ᵥ b - b ⬝ᵥ b) ≤ x ⬝ᵥ x - y ⬝ᵥ x - (x ⬝ᵥ y - y ⬝ᵥ y)
  simp only [← trace_dot, hx, hy, orb_orb hU, orb_orb hV]
  --> ⊢ … ≤ ev x ⬝ᵥ ev x - (V * dg b * Vᴴ * (U * dg (ev x) * Uᴴ)).trace.re - ((U * dg (ev x) * Uᴴ * (V * dg b * Vᴴ)).trace.re - b ⬝ᵥ b)
  linarith [vonNeumann ha hb hU hV, vonNeumann hb ha hV hU]

lemma ev_surj (hγ : Monotone γ) : ∃ x, ev x = γ :=
  ⟨coord (1 * dg γ * 1ᴴ), funext fun i => by
    --> ⊢ ev (coord (1 * dg γ * 1ᴴ)) i = γ i
    have := wielandt (coord (1 * dg γ * 1ᴴ)) hγ (by simp) (herm_coord 1 γ) i
    --> this : (ev (coord (1 * dg γ * 1ᴴ)) - γ) i ^ 2 ≤ (coord (1 * dg γ * 1ᴴ) - coord (1 * dg γ * 1ᴴ)) ⬝ᵥ (coord (1 * dg γ * 1ᴴ) - coord (1 * dg γ * 1ᴴ))
    rwa [sub_self, zero_dotProduct, sq_nonpos_iff, Pi.sub_apply, sub_eq_zero] at this⟩

lemma ev_lip : LipschitzWith N (ev (N := N)) := by
  refine .of_dist_le_mul fun x y => (dist_pi_le_iff (by positivity)).2 fun i => ?_
  --> x y : Coordinates N;  i : Fin N  ⊢ dist (ev x i) (ev y i) ≤ ↑↑N * dist x y
  obtain ⟨V, hb, hV, hy⟩ := ev_spec y
  --> V : Mat N;  hb : Monotone (ev y);  hV : Vᴴ * V = 1;  hy : hermitian y = V * dg (ev y) * Vᴴ
  refine abs_le_of_sq_le_sq ((wielandt x hb hV hy i).trans ?_) (by positivity)
  --> ⊢ (x - y) ⬝ᵥ (x - y) ≤ (↑↑N * dist x y) ^ 2
  refine (sum_le_sum (g := fun _ => dist x y ^ 2) fun k _ => ?_).trans_eq (by simp; /-> ⊢ ↑N * ↑N * dist x y ^ 2 = (↑N * dist x y) ^ 2 -/ ring)
  --> k : Fin N × Fin N;  x✝ : k ∈ univ  ⊢ (x - y) k * (x - y) k ≤ dist x y ^ 2
  grw [← dist_le_pi_dist x y k]; /-> ⊢ (x - y) k * (x - y) k ≤ dist (x k) (y k) ^ 2 -/ simp [Real.dist_eq, sq]

@[fun_prop] lemma ev_cont : Continuous (ev (N := N)) := ev_lip.continuous

lemma ev_supp {F : (Fin N → ℝ) → ℝ} (h : HasCompactSupport F) :
    HasCompactSupport fun x => F (ev x) := by
  obtain ⟨C, hC⟩ := h.isCompact.bddAbove_image (f := fun l => l ⬝ᵥ l) (by fun_prop)
  --> C : ℝ;  hC : C ∈ upperBounds ((fun l => l ⬝ᵥ l) '' tsupport F)
  refine .intro (isCompact_closedBall 0 √C) fun x hx => by_contra fun h => hx ?_
  --> x : Coordinates N;  hx : x ∉ Metric.closedBall 0 √C;  h : ¬F (ev x) = 0  ⊢ x ∈ Metric.closedBall 0 √C
  obtain ⟨U, -, hU, hx⟩ := ev_spec x
  --> U : Mat N;  hU : Uᴴ * U = 1;  hx : hermitian x = U * dg (ev x) * Uᴴ
  rw [mem_closedBall_zero_iff, pi_norm_le_iff_of_nonneg (by positivity)]
  --> ⊢ ∀ (i : Fin N × Fin N), ‖x i‖ ≤ √C
  refine fun k => Real.abs_le_sqrt ((dot_le x k).trans ?_)
  --> k : Fin N × Fin N  ⊢ x ⬝ᵥ x ≤ C
  rw [← trace_dot, hx, orb_orb hU]
  --> ⊢ ev x ⬝ᵥ ev x ≤ C
  exact hC ⟨_, subset_tsupport _ h, rfl⟩

/-- First-order perturbation theory. -/
lemma ev_deriv {x : Coordinates N} {L : Coordinates N →L[ℝ] Fin N → ℝ} (h : HasFDerivAt ev L x) :
    (∀ c d, ∑ k, c ⬝ᵥ L (Pi.single k 1) * d ⬝ᵥ L (Pi.single k 1) = c ⬝ᵥ d) ∧
    ∀ c, ∑ k, c ⬝ᵥ L (Pi.single k 1) * x k = c ⬝ᵥ ev x := by
  obtain ⟨U, -, hU, hx⟩ := ev_spec x
  --> U : Mat N;  hU : Uᴴ * U = 1;  hx : hermitian x = U * dg (ev x) * Uᴴ
  have mono y c (hc : Monotone c) : c ⬝ᵥ L y = (U * dg c * Uᴴ * hermitian y).trace.re := by
    refine sub_eq_zero.1 (IsLocalMin.hasDerivAt_eq_zero (.of_forall fun t => ?_)
      ((HasDerivAt.fun_sum fun i _ => (hasDerivAt_pi.1 (h.hasLineDerivAt y) i).const_mul
        (c i)).fun_sub (hasDerivAt_mul_const _)))
    --> t : ℝ
    --> ⊢ ∑ i, c i * ev (x + 0 • y) i - 0 * … ≤ ∑ i, c i * ev (x + t • y) i - t * (U * dg c * Uᴴ * hermitian y).trace.re
    obtain ⟨V, hb, hV, hy⟩ := ev_spec (x + t • y)
    --> V : Mat N;  hb : Monotone (ev (x + t • y));  hV : Vᴴ * V = 1
    --> hy : hermitian (x + t • y) = V * dg (ev (x + t • y)) * Vᴴ
    have := vonNeumann hc hb hU hV
    --> this : (U * dg c * Uᴴ * (V * dg (ev (x + t • y)) * Vᴴ)).trace.re ≤ c ⬝ᵥ ev (x + t • y)
    rw [← hy, herm_line, mul_add, trace_add, Complex.add_re, hx, orb_orb hU] at this
    --> this : c ⬝ᵥ ev x + (U * dg c * Uᴴ * t • hermitian y).trace.re ≤ c ⬝ᵥ ev (x + t • y)
    simpa [le_sub_iff_add_le, dotProduct] using this
  have key y c : c ⬝ᵥ L y = coord (U * dg c * Uᴴ) ⬝ᵥ y := by
    have e c : (U * dg c * Uᴴ * hermitian y).trace.re =
        c ⬝ᵥ fun i => ((Uᴴ * hermitian y * U) i i).re := by
      rw [trace_move]; /-> ⊢ (dg c * (Uᴴ * hermitian y * U)).trace.re = c ⬝ᵥ fun i => ((Uᴴ * hermitian y * U) i i).re -/ simp [dg, trace, dotProduct]
    rw [← trace_dot, herm_coord, e]
    --> ⊢ c ⬝ᵥ L y = c ⬝ᵥ fun i => ((Uᴴ * hermitian y * U) i i).re
    congr 1; ext i
    --> i : Fin N  ⊢ L y i = ((Uᴴ * hermitian y * U) i i).re
    have h1 := mono y (fun j => if i ≤ j then 1 else 0) fun j k _ => by grind
    --> h1 : (fun j => if i ≤ j then 1 else 0) ⬝ᵥ L y = ((U * dg fun j => if i ≤ j then 1 else 0) * Uᴴ * hermitian y).trace.re
    have h2 := mono y (fun j => if i < j then 1 else 0) fun j k _ => by grind
    --> h2 : (fun j => if i < j then 1 else 0) ⬝ᵥ L y = ((U * dg fun j => if i < j then 1 else 0) * Uᴴ * hermitian y).trace.re
    rw [e] at h1 h2
    --> h1 : … = (fun j => if i ≤ j then 1 else 0) ⬝ᵥ fun i => ((Uᴴ * hermitian y * U) i i).re
    --> h2 : … = (fun j => if i < j then 1 else 0) ⬝ᵥ fun i => ((Uᴴ * hermitian y * U) i i).re
    rw [show (fun j => if i ≤ j then (1 : ℝ) else 0) = (fun j => if i < j then 1 else 0) +
      Pi.single i 1 by ext j; simp only [Pi.add_apply, Pi.single_apply]; grind] at h1
    --> h1 : ((fun j => if i < j then 1 else 0) + Pi.single i 1) ⬝ᵥ L y = ((fun j => if i < j then 1 else 0) + Pi.single i 1) ⬝ᵥ …
    simpa [h2] using h1
  simp only [key, dotProduct_single_one]
  --> ⊢ (∀ (c d : Fin N → ℝ), ∑ x, coord (U * dg c * Uᴴ) x * coord (U * dg d * Uᴴ) x = c ⬝ᵥ d) ∧ ∀ (c : Fin N → ℝ), ∑ x_1, coord (U * dg c * Uᴴ) x_1 * x x_1 = c ⬝ᵥ ev x
  constructor <;> intros <;> refine (trace_dot _ _).symm.trans ?_ <;>
    simp only [herm_coord, hx, orb_orb hU]

open scoped Matrix.Norms.Operator in
lemma curve {A : Mat N} (hA : Aᴴ = -A) : ∃ Z : ℝ → Mat N, Tendsto Z (𝓝[≠] 0) (𝓝 A) ∧
    ∀ t ≠ 0, (1 + t • Z t)ᴴ * (1 + t • Z t) = 1 := by
  refine ⟨fun t => t⁻¹ • (NormedSpace.exp (t • A) - 1), ?_, fun t ht => ?_⟩
  --> ⊢ Tendsto (fun t => t⁻¹ • (NormedSpace.exp (t • A) - 1)) (𝓝[≠] 0) (𝓝 A)
  · simpa using! (hasDerivAt_exp_smul_const A (0 : ℝ)).tendsto_slope_zero
  --> t : ℝ;  ht : t ≠ 0
  --> ⊢ (1 + t • (fun t => t⁻¹ • (NormedSpace.exp (t • A) - 1)) t)ᴴ * (1 + t • (fun t => t⁻¹ • (NormedSpace.exp (t • A) - 1)) t) = 1
  rw [smul_inv_smul₀ ht, add_sub_cancel, ← Matrix.exp_conjTranspose,
    ← Matrix.exp_add_of_commute] <;> simp [hA]

/-- Second-order perturbation theory, as an inequality. -/
lemma second (hγ : Monotone γ) {x : Coordinates N} (hU : Uᴴ * U = 1)
    (hx : hermitian x = U * dg a * Uᴴ) (y : Coordinates N) : ∃ (Φ : ℝ → ℝ) (c : ℝ),
    Tendsto Φ (𝓝[≠] 0) (𝓝 (∑ i, ∑ j, Complex.normSq ((Uᴴ * hermitian y * U) i j) *
      ((γ i - γ j - a i) * (γ i - γ j)⁻¹))) ∧
    ∀ t ≠ 0, γ ⬝ᵥ a + t * c + t ^ 2 * Φ t ≤ γ ⬝ᵥ ev (x + t • y) := by
  have hE := isHermitian_conjTranspose_mul_mul U (herm_herm y)
  --> hE : (Uᴴ * hermitian y * U).IsHermitian
  generalize eE : Uᴴ * hermitian y * U = E at hE
  --> E : Matrix (Fin N) (Fin N) ℂ;  eE : Uᴴ * hermitian y * U = E;  hE : E.IsHermitian
  --> ⊢ ∃ Φ c, Tendsto Φ (𝓝[≠] 0) (𝓝 (∑ i, ∑ j, Complex.normSq (E i j) * ((γ i - γ j - a i) * (γ i - γ j)⁻¹))) ∧ …
  obtain ⟨Z, hZ, hW⟩ := curve (A := of fun i j => ((γ j - γ i)⁻¹ : ℝ) * E i j) (by
    --> ⊢ (of fun i j => ↑(γ j - γ i)⁻¹ * E i j)ᴴ = -of fun i j => ↑(γ j - γ i)⁻¹ * E i j
    ext i j
    --> i j : Fin N
    --> ⊢ (of fun i j => ↑(γ j - γ i)⁻¹ * E i j)ᴴ i j = (-of fun i j => ↑(γ j - γ i)⁻¹ * E i j) i j
    rw [conjTranspose_apply, of_apply, star_mul', hE.apply, ← neg_sub, inv_neg]; /-> ⊢ star ↑(-(γ j - γ i)⁻¹) * E i j = (-of fun i j => ↑(γ j - γ i)⁻¹ * E i j) i j -/ simp)
  --> Z : ℝ → Mat N;  hZ : Tendsto Z (𝓝[≠] 0) (𝓝 (of fun i j => ↑(γ j - γ i)⁻¹ * E i j))
  --> hW : ∀ (t : ℝ), t ≠ 0 → (1 + t • Z t)ᴴ * (1 + t • Z t) = 1
  let F (p : ℝ × Mat N) := ∑ i, ∑ j, a i * (γ j - γ i) * Complex.normSq (p.2 i j) +
    ((p.2 * dg γ + dg γ * p.2ᴴ) * E).trace.re + p.1 * (p.2 * dg γ * p.2ᴴ * E).trace.re
  have cF : Continuous F := by fun_prop
  refine ⟨fun t => F (t, Z t), (dg γ * E).trace.re, ?_, fun t ht => ?_⟩
  --> ⊢ Tendsto (fun t => F (t, Z t)) (𝓝[≠] 0) …
  · refine ((cF.tendsto _).comp ((tendsto_id.mono_left nhdsWithin_le_nhds).prodMk_nhds hZ)).trans
      (congrArg _ ?_).le
    --> ⊢ F (0, of fun i j => ↑(γ j - γ i)⁻¹ * E i j) = ∑ i, …
    simp only [F, zero_mul, add_zero, trace, diag_apply, Matrix.mul_apply (N := E), Complex.re_sum,
      ← sum_add_distrib, Matrix.add_apply, dg, mul_diagonal, diagonal_mul, conjTranspose_apply,
      of_apply]
    --> ⊢ ∑ x, ∑ x_1, (a x * (γ x_1 - γ x) * Complex.normSq (↑(γ x_1 - γ x)⁻¹ * E x x_1) + ((↑(γ x_1 - γ x)⁻¹ * E x x_1 * ↑(γ x_1) + ↑(γ x) * star (↑(γ x - γ x_1)⁻¹ * E x_1 x)) * E x_1 x).re) = …
    refine sum_congr rfl fun i _ => sum_congr rfl fun j _ => ?_
    --> i : Fin N;  x✝¹ : i ∈ univ;  j : Fin N;  x✝ : j ∈ univ
    --> ⊢ a i * (γ j - γ i) * Complex.normSq (↑(γ j - γ i)⁻¹ * E i j) + ((↑(γ j - γ i)⁻¹ * E i j * ↑(γ j) + ↑(γ i) * star (↑(γ i - γ j)⁻¹ * E j i)) * E j i).re = …
    obtain ⟨d, hd⟩ : ∃ d, γ i = γ j + d := ⟨γ i - γ j, by ring⟩
    rw [← hE.apply j i, hd]
    --> ⊢ a i * (γ j - (γ j + d)) * Complex.normSq (↑(γ j - (γ j + d))⁻¹ * E i j) + ((↑(γ j - (γ j + d))⁻¹ * E i j * ↑(γ j) + ↑(γ j + d) * star (↑(γ j + d - γ j)⁻¹ * star (E i j))) * star (E i j)).re = Complex.normSq (E i j) * ((γ j + d - γ j - a i) * (γ j + d - γ j)⁻¹)
    by_cases h : d = 0 <;> simp [Complex.normSq_apply, h]
    --> h : ¬d = 0
    --> ⊢ -(a i * d * (d⁻¹ * (E i j).re * (d⁻¹ * (E i j).re) + d⁻¹ * (E i j).im * (d⁻¹ * (E i j).im))) + ((-(d⁻¹ * (E i j).re * γ j) + (γ j + d) * (d⁻¹ * (E i j).re)) * (E i j).re + (-(d⁻¹ * (E i j).im * γ j) + (γ j + d) * (d⁻¹ * (E i j).im)) * (E i j).im) = ((E i j).re * (E i j).re + (E i j).im * (E i j).im) * ((d - a i) * d⁻¹)
    field_simp; /-> ⊢ ((E i j).re ^ 2 + (E i j).im ^ 2) * (-a i + (-γ j + (γ j + d))) = ((E i j).re ^ 2 + (E i j).im ^ 2) * (d - a i) -/ ring
  --> t : ℝ;  ht : t ≠ 0
  --> ⊢ γ ⬝ᵥ a + t * (dg γ * E).trace.re + t ^ 2 * (fun t => F (t, Z t)) t ≤ γ ⬝ᵥ ev (x + t • y)
  obtain ⟨V, hb, hV, hy⟩ := ev_spec (x + t • y)
  --> V : Mat N;  hb : Monotone (ev (x + t • y));  hV : Vᴴ * V = 1
  --> hy : hermitian (x + t • y) = V * dg (ev (x + t • y)) * Vᴴ
  refine le_of_eq_of_le ?_ (vonNeumann hγ hb (unit_mul hU (hW t ht)) hV)
  --> ⊢ … = (U * (1 + t • Z t) * dg γ * (U * (1 + t • Z t))ᴴ * (V * dg (ev (x + t • y)) * Vᴴ)).trace.re
  have rs := row_sum (hW t ht)
  --> rs : ∀ (i : Fin N), ∑ j, Complex.normSq ((1 + t • Z t) i j) = 1
  generalize eW : 1 + t • Z t = W at rs
  --> W : Mat N;  eW : 1 + t • Z t = W;  rs : ∀ (i : Fin N), ∑ j, Complex.normSq (W i j) = 1
  --> ⊢ … = (U * W * dg γ * (U * W)ᴴ * (V * dg (ev (x + t • y)) * Vᴴ)).trace.re
  have e1 : Uᴴ * hermitian (x + t • y) * U = dg a + t • E := by
    simp [herm_line, hx, mul_add, add_mul, ← mul_assoc, hU, eE, mul_assoc _ Uᴴ U]
  have e2 i j : a i * γ j * Complex.normSq (W i j) = γ i * a i * Complex.normSq (W i j) +
      t ^ 2 * (a i * (γ j - γ i) * Complex.normSq (Z t i j)) := by
    rcases eq_or_ne i j with rfl | h
    --> ⊢ a i * γ i * Complex.normSq (W i i) = γ i * a i * Complex.normSq (W i i) + t ^ 2 * (a i * (γ i - γ i) * Complex.normSq (Z t i i))
    · ring
    --> h : i ≠ j
    · simp [← eW, h]; /-> ⊢ a i * γ j * (t * t * Complex.normSq (Z t i j)) = γ i * a i * (t * t * Complex.normSq (Z t i j)) + … -/ ring
  rw [← hy, show U * W * dg γ * (U * W)ᴴ = U * (W * dg γ * Wᴴ) * Uᴴ by simp [mul_assoc], trace_move,
    e1, Matrix.mul_add, trace_add, Complex.add_re, trace_mul_comm _ (dg a), trace_dg]
  --> ⊢ … = ∑ i, ∑ j, a i * γ j * Complex.normSq (W i j) + (W * dg γ * Wᴴ * t • E).trace.re
  simp only [e2, sum_add_distrib, ← mul_sum, rs]
  --> ⊢ γ ⬝ᵥ a + t * (dg γ * E).trace.re + t ^ 2 * F (t, Z t) = ∑ x, γ x * a x * 1 + t ^ 2 * ∑ i, ∑ i_1, a i * (γ i_1 - γ i) * Complex.normSq (Z t i i_1) + (W * dg γ * Wᴴ * t • E).trace.re
  simp [← eW, F, Matrix.mul_add, Matrix.add_mul, dotProduct]
  --> ⊢ ∑ i, γ i * a i + t * (dg γ * E).trace.re + t ^ 2 * (∑ x, ∑ x_1, a x * (γ x_1 - γ x) * Complex.normSq (Z t x x_1) + ((Z t * dg γ * E).trace.re + (dg γ * (Z t)ᴴ * E).trace.re) + t * (Z t * dg γ * (Z t)ᴴ * E).trace.re) = ∑ i, γ i * a i + … + (t * (dg γ * E).trace.re + t * (t * (Z t * dg γ * E).trace.re) + (t * (t * (dg γ * (Z t)ᴴ * E).trace.re) + t * (t * (t * (Z t * dg γ * (Z t)ᴴ * E).trace.re))))
  ring

/-- The mean curvature vector of the orbit of `γ`. -/
def curv (γ : Fin N → ℝ) (i : Fin N) : ℝ := ∑ j, (γ i - γ j)⁻¹

lemma curv_dot (γ : Fin N → ℝ) : ∑ i, ∑ j, (γ i - γ j) * (γ i - γ j)⁻¹ = 2 * curv γ ⬝ᵥ γ := by
  have e i j : (γ i - γ j) * (γ i - γ j)⁻¹ = (γ i - γ j)⁻¹ * γ i + (γ j - γ i)⁻¹ * γ j := by
    rw [← neg_sub (γ i) (γ j), inv_neg]; /-> ⊢ (γ i - γ j) * (γ i - γ j)⁻¹ = (γ i - γ j)⁻¹ * γ i + -(γ i - γ j)⁻¹ * γ j -/ ring
  simp only [e, sum_add_distrib, two_mul, dotProduct, curv, sum_mul]
  --> ⊢ ∑ x, ∑ x_1, (γ x - γ x_1)⁻¹ * γ x + ∑ x, ∑ x_1, (γ x_1 - γ x)⁻¹ * γ x_1 = ∑ i, ∑ i_1, (γ i - γ i_1)⁻¹ * γ i + ∑ i, ∑ i_1, (γ i - γ i_1)⁻¹ * γ i
  exact congrArg _ sum_comm

lemma laplace_point (hγ : Monotone γ) (x : Coordinates N) : ∃ Φ : ℝ → ℝ,
    Tendsto Φ (𝓝[≠] 0) (𝓝 (4 * curv γ ⬝ᵥ γ - 2 * curv γ ⬝ᵥ ev x)) ∧ ∀ t ≠ 0, t ^ 2 * Φ t ≤
    ∑ k, (γ ⬝ᵥ ev (x + t • Pi.single k 1) + γ ⬝ᵥ ev (x - t • Pi.single k 1) - 2 * γ ⬝ᵥ ev x) := by
  obtain ⟨U, -, hU, hx⟩ := ev_spec x
  --> U : Mat N;  hU : Uᴴ * U = 1;  hx : hermitian x = U * dg (ev x) * Uᴴ
  choose Φ c h1 h2 using fun k => second hγ hU hx (Pi.single k 1)
  --> Φ : Fin N × Fin N → ℝ → ℝ;  c : Fin N × Fin N → ℝ
  --> h1 : ∀ (k : Fin N × Fin N), Tendsto (Φ k) (𝓝[≠] 0) (𝓝 (∑ i, ∑ j, Complex.normSq ((Uᴴ * hermitian (Pi.single k 1) * U) i j) * ((γ i - γ j - ev x i) * (γ i - γ j)⁻¹)))
  --> h2 : ∀ (k : Fin N × Fin N) (t : ℝ), t ≠ 0 → γ ⬝ᵥ ev x + t * c k + t ^ 2 * Φ k t ≤ γ ⬝ᵥ ev (x + t • Pi.single k 1)
  have one i j : ∑ k, Complex.normSq ((Uᴴ * hermitian (N := N) (Pi.single k 1) * U) i j) = 1 := by
    have e i j k : (bas k * (U * single j i 1 * Uᴴ)).trace = (Uᴴ * bas k * U) i j := by
      rw [trace_mul_comm, trace_move, trace_single_mul, one_smul]
    have := fierz1 (U * single j i 1 * Uᴴ) (U * single i j 1 * Uᴴ)
    --> this : ∑ k, trace (bas k * (U * single j i 1 * Uᴴ)) * (bas k * (U * single i j 1 * Uᴴ)).trace = (U * single j i 1 * Uᴴ * (U * single i j 1 * Uᴴ)).trace
    rw [trace_move, ← mul_assoc Uᴴ, ← mul_assoc Uᴴ, mul_assoc _ _ U, hU] at this
    --> this : … = (single j i 1 * (1 * single i j 1 * 1)).trace
    simp only [e] at this
    --> this : ∑ x, (Uᴴ * bas x * U) i j * (Uᴴ * bas x * U) j i = (single j i 1 * (1 * single i j 1 * 1)).trace
    simp only [bas, ← (isHermitian_conjTranspose_mul_mul U (herm_herm _)).apply j i] at this
    --> this : ∑ x, (Uᴴ * hermitian (Pi.single x 1) * U) i j * star ((Uᴴ * hermitian (Pi.single x 1) * U) i j) = …
    simpa [Complex.mul_conj] using congrArg Complex.re this
  have T := tendsto_finsetSum univ fun k _ => h1 k
  --> T : Tendsto (fun b => ∑ c, Φ c b) (𝓝[≠] 0) (𝓝 (∑ c, ∑ i, ∑ j, Complex.normSq ((Uᴴ * hermitian (Pi.single c 1) * U) i j) * ((γ i - γ j - ev x i) * (γ i - γ j)⁻¹)))
  rw [sum_comm, sum_congr rfl fun _ _ => sum_comm] at T
  --> T : Tendsto (fun b => ∑ c, Φ c b) (𝓝[≠] 0) (𝓝 (∑ x_1, ∑ y, ∑ x_2, Complex.normSq ((Uᴴ * hermitian (Pi.single x_2 1) * U) x_1 y) * ((γ x_1 - γ y - ev x x_1) * (γ x_1 - γ y)⁻¹)))
  simp only [← sum_mul, one, one_mul, sub_mul (γ _ - γ _), sum_sub_distrib, curv_dot,
    ← mul_sum] at T
  --> T : Tendsto (fun b => ∑ c, Φ c b) (𝓝[≠] 0) (𝓝 (2 * curv γ ⬝ᵥ γ - ∑ x_1, ev x x_1 * ∑ i, (γ x_1 - γ i)⁻¹))
  refine ⟨fun t => ∑ k, Φ k t + ∑ k, Φ k (-t), (T.add (T.comp (f := Neg.neg) ?_)).trans
    (congrArg _ ?_).le, fun t ht => ?_⟩
  --> ⊢ Tendsto Neg.neg (𝓝[≠] 0) (𝓝[≠] 0)
  · simpa using (hasDerivAt_neg (0 : ℝ)).tendsto_nhdsNE (by simp)
  --> ⊢ 2 * curv γ ⬝ᵥ γ - ∑ x_1, ev x x_1 * ∑ i, (γ x_1 - γ i)⁻¹ + (2 * curv γ ⬝ᵥ γ - ∑ x_1, ev x x_1 * ∑ i, (γ x_1 - γ i)⁻¹) = 4 * curv γ ⬝ᵥ γ - 2 * curv γ ⬝ᵥ ev x
  · rw [dotProduct_comm _ (ev x)]; simp only [dotProduct, curv]; /-> ⊢ 2 * ∑ i, (∑ j, (γ i - γ j)⁻¹) * γ i - … + (2 * ∑ i, (∑ j, (γ i - γ j)⁻¹) * γ i - …) = 4 * ∑ i, (∑ j, (γ i - γ j)⁻¹) * γ i - 2 * ∑ i, ev x i * ∑ j, (γ i - γ j)⁻¹ -/ ring
  --> t : ℝ;  ht : t ≠ 0  ⊢ t ^ 2 * (fun t => ∑ k, Φ k t + ∑ k, Φ k (-t)) t ≤ …
  simp only [← sum_add_distrib, mul_sum]
  --> ⊢ ∑ i, t ^ 2 * (Φ i t + Φ i (-t)) ≤ …
  refine sum_le_sum fun k _ => ?_
  --> k : Fin N × Fin N;  x✝ : k ∈ univ
  --> ⊢ t ^ 2 * (Φ k t + Φ k (-t)) ≤ γ ⬝ᵥ ev (x + t • Pi.single k 1) + γ ⬝ᵥ ev (x - t • Pi.single k 1) - 2 * γ ⬝ᵥ ev x
  have := h2 k (-t) (by simpa)
  --> this : γ ⬝ᵥ ev x + -t * c k + (-t) ^ 2 * Φ k (-t) ≤ γ ⬝ᵥ ev (x + -t • Pi.single k 1)
  rw [neg_smul, ← sub_eq_add_neg] at this
  --> this : γ ⬝ᵥ ev x + -t * c k + (-t) ^ 2 * Φ k (-t) ≤ γ ⬝ᵥ ev (x - t • Pi.single k 1)
  linarith [h2 k t ht]

lemma ev_convex (hγ : Monotone γ) (x y : Coordinates N) :
    0 ≤ γ ⬝ᵥ ev (x + y) + γ ⬝ᵥ ev (x - y) - 2 * γ ⬝ᵥ ev x := by
  obtain ⟨U, -, hU, hx⟩ := ev_spec x
  --> U : Mat N;  hU : Uᴴ * U = 1;  hx : hermitian x = U * dg (ev x) * Uᴴ
  have h z : coord (U * dg γ * Uᴴ) ⬝ᵥ z ≤ γ ⬝ᵥ ev z := by
    obtain ⟨V, hb, hV, hz⟩ := ev_spec z
    --> V : Mat N;  hb : Monotone (ev z);  hV : Vᴴ * V = 1;  hz : hermitian z = V * dg (ev z) * Vᴴ
    rw [← trace_dot, herm_coord, hz]; /-> ⊢ (U * dg γ * Uᴴ * (V * dg (ev z) * Vᴴ)).trace.re ≤ γ ⬝ᵥ ev z -/ exact vonNeumann hγ hb hU hV
  grw [← h (x + y), ← h (x - y), dotProduct_add, dotProduct_sub, ← trace_dot _ x, herm_coord, hx,
    orb_orb hU]
  --> ⊢ 0 ≤ γ ⬝ᵥ ev x + coord (U * dg γ * Uᴴ) ⬝ᵥ y + (γ ⬝ᵥ ev x - coord (U * dg γ * Uᴴ) ⬝ᵥ y) - 2 * γ ⬝ᵥ ev x
  linarith

end Boot
end

/-! ## For the upper bound: Lipschitz trial states, and integration by parts -/
noncomputable section
namespace Boot
open Finset Filter Topology Metric
open scoped Convolution NNReal
variable {N : ℕ} {C D : ℝ≥0} {w h : Coordinates N → ℝ} {B : ℝ}

/-- The energy is at least `B`, at this `N`. -/
def Holds (N : ℕ) (B : ℝ) : Prop := ∀ ψ : Coordinates N → ℝ, ContDiff ℝ (⊤ : ℕ∞) ψ →
  HasCompactSupport ψ → B * ∫ x, ψ x ^ 2 ≤ ∫ x, (kinetic ψ x + potential x * ψ x ^ 2)

lemma line_zero {x : Coordinates N} (hx : x ∉ tsupport w) (v) : lineDeriv ℝ w x v = 0 :=
  ((HasFDerivAt.of_notMem_tsupport ℝ hx).hasLineDerivAt v).lineDeriv

lemma line_int (hw : LipschitzWith C w) (hc : HasCompactSupport w) (hh : LocallyIntegrable h) (v) :
    Integrable fun x => lineDeriv ℝ w x v * h x :=
  IntegrableOn.integrable_of_forall_notMem_eq_zero ((hh.integrableOn_isCompact hc).bdd_mul
    (aestronglyMeasurable_lineDeriv hw.continuous _)
    (.of_forall fun _ => norm_lineDeriv_le_of_lipschitz ℝ hw)) fun x hx => by simp [line_zero hx]

lemma dominated {ι} {l : Filter ι} [l.IsCountablyGenerated] {F : ι → Coordinates N → ℝ}
    (hc : HasCompactSupport w) (M : Coordinates N → ℝ) (hM : Continuous M)
    (hF : ∀ᶠ i in l, Continuous (F i) ∧ ∀ x, |F i x| ≤ M x ∧
      ((∀ y, dist x y ≤ 1 → y ∉ tsupport w) → F i x = 0))
    (hl : ∀ᵐ x, Tendsto (F · x) l (𝓝 (h x))) : Tendsto (fun i => ∫ x, F i x) l (𝓝 (∫ x, h x)) := by
  have K := hc.isCompact.cthickening (r := 1)
  --> K : IsCompact (cthickening 1 (tsupport w))
  refine tendsto_integral_filter_of_dominated_convergence _
    (hF.mono fun i h => h.1.aestronglyMeasurable) (hF.mono fun i h => .of_forall fun x => ?_)
    ((hM.continuousOn.integrableOn_compact K).integrable_indicator K.measurableSet) hl
  --> hl : ∀ᵐ (x : Coordinates N), Tendsto (fun x_1 => F x_1 x) l (𝓝 (h✝ x));  i : ι
  --> h : Continuous (F i) ∧ ∀ (x : Coordinates N), |F i x| ≤ M x ∧ ((∀ (y : Coordinates N), dist x y ≤ 1 → y ∉ tsupport w) → F i x = 0)
  --> x : Coordinates N  ⊢ ‖F i x‖ ≤ (cthickening 1 (tsupport w)).indicator M x
  by_cases hx : x ∈ cthickening 1 (tsupport w)
  --> hx : x ∈ cthickening 1 (tsupport w)
  · simpa [hx] using (h.2 x).1
  --> hx : x ∉ cthickening 1 (tsupport w)
  · simpa [hx] using (h.2 x).2 fun y h1 h2 => hx (mem_cthickening_of_dist_le x y _ _ h2 h1)

lemma Holds.lipschitz (H : Holds N B) (hw : LipschitzWith C w) (hc : HasCompactSupport w) :
    B * ∫ x, w x ^ 2 ≤
      (∫ x, ∑ k, lineDeriv ℝ w x (Pi.single k 1) ^ 2) / 2 + ∫ x, potential x * w x ^ 2 := by
  let φ (n : ℕ) : ContDiffBump (0 : Coordinates N) :=
    ⟨1 / (n + 1) / 2, 1 / (n + 1), by positivity, half_lt_self (by positivity)⟩
  let S (g : Coordinates N → ℝ) n := (φ n).normed volume ⋆ g
  have sm {g} (hg : LocallyIntegrable g) n : ContDiff ℝ (⊤ : ℕ∞) (S g n) :=
    (φ n).hasCompactSupport_normed.contDiff_convolution_left _ (φ n).contDiff_normed hg
  have lim {g V : Coordinates N → ℝ} {M} (hg : LocallyIntegrable g) (hM : ∀ x, ‖g x‖ ≤ M)
      (h0 : ∀ x ∉ tsupport w, g x = 0) (hV : Continuous V) :
      Tendsto (fun n => ∫ x, V x * S g n x ^ 2) atTop (𝓝 (∫ x, V x * g x ^ 2)) := by
    refine dominated hc (fun x => |V x| * M ^ 2) (by fun_prop) (.of_forall fun n =>
      ⟨hV.mul ((sm hg n).continuous.pow 2), fun x => ⟨?_, fun h => ?_⟩⟩) ?_
    --> n : ℕ;  x : Coordinates N  ⊢ |V x * S g n x ^ 2| ≤ |V x| * M ^ 2
    · have := dist_convolution_le (x₀ := x) (z₀ := 0) ((norm_nonneg _).trans (hM 0))
        (φ n).support_normed_eq.subset (φ n).nonneg_normed (φ n).integral_normed
        hg.aestronglyMeasurable fun y _ => by simpa using hM y
      --> this : dist (((φ n).normed volume ⋆[ContinuousLinearMap.lsmul ℝ ℝ, volume] g) x) 0 ≤ M
      rw [abs_mul, abs_pow]; gcongr; /-> ⊢ |S g n x| ≤ M -/ simpa using this
    --> n : ℕ;  x : Coordinates N;  h : ∀ (y : Coordinates N), dist x y ≤ 1 → y ∉ tsupport w
    --> ⊢ V x * S g n x ^ 2 = 0
    · simp only [S]
      --> ⊢ V x * ((φ n).normed volume ⋆[ContinuousLinearMap.lsmul ℝ ℝ, volume] g) x ^ 2 = 0
      have z := h0 x (h x (by simp))
      --> z : g x = 0
      rw [(φ n).normed_convolution_eq_right fun y hy => ?_, z]; /-> ⊢ V x * 0 ^ 2 = 0 -/ simp
      --> y : Coordinates N;  hy : y ∈ ball x (φ n).rOut  ⊢ g y = g x
      rw [z, h0 y (h y ((mem_ball'.1 hy).le.trans (div_le_one_of_le₀ (by simp) (by positivity))))]
    --> ⊢ ∀ᵐ (x : Coordinates N), Tendsto (fun x_1 => V x * S g x_1 x ^ 2) atTop (𝓝 (V x * g x ^ 2))
    · exact (ContDiffBump.ae_convolution_tendsto_right_of_locallyIntegrable (φ := φ) (K := 2)
        tendsto_one_div_add_atTop_nhds_zero_nat (.of_forall fun n => by simp only [φ]; /-> n : ℕ  ⊢ 1 / (↑n + 1) ≤ 2 * (1 / (↑n + 1) / 2) -/ linarith)
        hg).mono fun x h => (h.pow 2).const_mul _
  have lw : LocallyIntegrable w := hw.continuous.locallyIntegrable
  obtain ⟨M, hM⟩ := hc.exists_bound_of_continuous hw.continuous
  --> M : ℝ;  hM : ∀ (x : Coordinates N), ‖w x‖ ≤ M
  have l0 {V} := lim (V := V) lw hM fun _ => image_eq_zero_of_notMem_tsupport
  --> l0 : ∀ {V : Coordinates N → ℝ}, Continuous V → Tendsto (fun n => ∫ (x : Coordinates N), V x * S w n x ^ 2) atTop (𝓝 (∫ (x : Coordinates N), V x * w x ^ 2))
  have l1 := l0 (continuous_const (y := 1))
  --> l1 : Tendsto (fun n => ∫ (x : Coordinates N), 1 * S w n x ^ 2) atTop (𝓝 (∫ (x : Coordinates N), 1 * w x ^ 2))
  have l2 v := lim (hw.locallyIntegrable_lineDeriv v) (fun _ => norm_lineDeriv_le_of_lipschitz ℝ hw)
    (fun _ h => line_zero h v) (continuous_const (y := 1))
  --> l2 : ∀ (v : Coordinates N), Tendsto (fun n => ∫ (x : Coordinates N), 1 * S (fun x => lineDeriv ℝ w x v) n x ^ 2) atTop (𝓝 (∫ (x : Coordinates N), 1 * lineDeriv ℝ w x v ^ 2))
  simp only [one_mul] at l1 l2
  --> l1 : Tendsto (fun n => ∫ (x : Coordinates N), S w n x ^ 2) atTop (𝓝 (∫ (x : Coordinates N), w x ^ 2))
  --> l2 : ∀ (v : Coordinates N), Tendsto (fun n => ∫ (x : Coordinates N), …) atTop (𝓝 (∫ (x : Coordinates N), lineDeriv ℝ w x v ^ 2))
  rw [integral_finsetSum _ fun k _ => by
    --> k : Fin N × Fin N;  x✝ : k ∈ univ  ⊢ Integrable (fun x => lineDeriv ℝ w x (Pi.single k 1) ^ 2) volume
    simpa only [sq] using line_int hw hc (hw.locallyIntegrable_lineDeriv _) _]
  --> ⊢ B * ∫ (x : Coordinates N), w x ^ 2 ≤ (∑ i, ∫ (a : Coordinates N), lineDeriv ℝ w a (Pi.single i 1) ^ 2) / 2 + …
  refine le_of_tendsto_of_tendsto' (l1.const_mul B)
    (((tendsto_finsetSum _ fun k _ => l2 _).div_const 2).add (l0 potential_cont)) fun n => ?_
  --> n : ℕ
  --> ⊢ B * ∫ (x : Coordinates N), S w n x ^ 2 ≤ (∑ c, ∫ (x : Coordinates N), S (fun x => lineDeriv ℝ w x (Pi.single c 1)) n x ^ 2) / 2 + ∫ (x : Coordinates N), potential x * S w n x ^ 2
  have cs : HasCompactSupport (S w n) := (φ n).hasCompactSupport_normed.convolution _ hc
  have der v x : S (lineDeriv ℝ w · v) n x = fderiv ℝ (S w n) x v := by
    refine tendsto_nhds_unique ?_
      (((sm lw n).differentiable (by simp) x).hasFDerivAt.hasLineDerivAt v).tendsto_slope_zero_right
    --> ⊢ Tendsto (fun t => t⁻¹ • (S w n (x + t • v) - S w n x)) (𝓝[>] 0) (𝓝 (S (fun x => lineDeriv ℝ w x v) n x))
    have e g z : S g n (x + z) = ∫ y, g (y + z) * (φ n).normed volume (x - y) := by
      rw [← integral_sub_left_eq_self _ _ x]
      --> ⊢ S g n (x + z) = ∫ (x_1 : Coordinates N), g (x - x_1 + z) * (φ n).normed volume (x - (x - x_1)) ∂volume
      simp [S, convolution_lsmul, mul_comm, sub_add_eq_add_sub]
    have i z : Integrable fun y => w (y + z) * (φ n).normed volume (x - y) :=
      ((φ n).integrable_normed.comp_sub_left x).bdd_mul
        (hw.continuous.comp (continuous_add_const z)).aestronglyMeasurable (.of_forall fun _ => hM _)
    have e0 g := e g 0
    --> e0 : ∀ (g : Coordinates N → ℝ), S g n (x + 0) = ∫ (y : Coordinates N), g (y + 0) * (φ n).normed volume (x - y)
    have i0 := i 0
    --> i0 : Integrable (fun y => w (y + 0) * (φ n).normed volume (x - y)) volume
    simp only [add_zero] at e0 i0
    --> e0 : ∀ (g : Coordinates N → ℝ), S g n x = ∫ (y : Coordinates N), g y * (φ n).normed volume (x - y)
    --> i0 : Integrable (fun y => w y * (φ n).normed volume (x - y)) volume
    simpa only [smul_eq_mul, mul_assoc, integral_const_mul, sub_mul, integral_sub (i _) i0, ← e, ← e0]
      using hw.integral_inv_smul_sub_mul_tendsto_integral_lineDeriv_mul
        (((φ n).integrable_normed (μ := volume)).comp_sub_left x) v
  refine (H _ (sm lw n) cs).trans_eq ?_
  --> ⊢ ∫ (x : Coordinates N), kinetic (S w n) x + potential x * S w n x ^ 2 = …
  have c0 := (sm lw n).continuous
  --> c0 : Continuous (S w n)
  have c1 := (sm lw n).continuous_fderiv (by simp)
  --> c1 : Continuous (fderiv ℝ (S w n))
  have i v : Integrable fun x => fderiv ℝ (S w n) x v ^ 2 :=
    Continuous.integrable_of_hasCompactSupport (by fun_prop)
      ((cs.fderiv_apply ℝ v).comp_left (g := (· ^ 2)) (by simp))
  simp only [der, kinetic, ← sum_div]
  --> ⊢ ∫ (x : Coordinates N), (∑ i, (fderiv ℝ (S w n) x) (Pi.single i 1) ^ 2) / 2 + potential x * S w n x ^ 2 = (∑ x, ∫ (x_1 : Coordinates N), (fderiv ℝ (S w n) x_1) (Pi.single x 1) ^ 2) / 2 + …
  rw [integral_add ((integrable_finsetSum _ fun k _ => i _).div_const 2), integral_div,
    integral_finsetSum _ fun k _ => i _]
  --> ⊢ Integrable (fun x => potential x * S w n x ^ 2) volume
  exact Continuous.integrable_of_hasCompactSupport (by fun_prop)
    (cs.comp_left (g := (· ^ 2)) (by simp)).mul_left

/-- A pointwise lower bound on the Laplacian of a convex function holds weakly. -/
lemma laplace_weak (hw : LipschitzWith C w) (hc : HasCompactSupport w) (w0 : ∀ x, 0 ≤ w x)
    (hh : LipschitzWith D h) {m : Coordinates N → ℝ} (hm : Continuous m)
    (cv : ∀ x y, 0 ≤ h (x + y) + h (x - y) - 2 * h x)
    (H : ∀ x, ∃ Φ : ℝ → ℝ, Tendsto Φ (𝓝[≠] 0) (𝓝 (m x)) ∧ ∀ t ≠ 0, t ^ 2 * Φ t ≤
      ∑ k, (h (x + t • Pi.single k 1) + h (x - t • Pi.single k 1) - 2 * h x)) :
    (∫ x, w x * m x) + ∑ k, ∫ x, lineDeriv ℝ w x (Pi.single k 1) * lineDeriv ℝ h x (Pi.single k 1)
      ≤ 0 := by
  have cw := hw.continuous
  --> cw : Continuous w
  have ch := hh.continuous
  --> ch : Continuous h
  have int {g} (hg : Continuous g) : Integrable fun x => w x * g x :=
    (cw.mul hg).integrable_of_hasCompactSupport hc.mul_right
  let Δ (t : ℝ) x := (∑ k, (h (x + t • Pi.single k 1) + h (x - t • Pi.single k 1) - 2 * h x)) / t ^ 2
  have A : Tendsto (fun t => ∫ x, w x * min (Δ t x) (m x)) (𝓝[>] 0) (𝓝 (∫ x, w x * m x)) := by
    refine dominated hc (fun x => |w x| * |m x|) (by fun_prop) (.of_forall fun t =>
      ⟨by fun_prop, fun x => ⟨?_, fun h => ?_⟩⟩) (.of_forall fun x => .const_mul _ ?_)
    --> t : ℝ;  x : Coordinates N  ⊢ |w x * min (Δ t x) (m x)| ≤ |w x| * |m x|
    · have : 0 ≤ Δ t x := div_nonneg (sum_nonneg fun _ _ => cv _ _) (sq_nonneg _)
      rw [abs_mul]; gcongr _ * ?_; /-> ⊢ |min (Δ t x) (m x)| ≤ |m x| -/ grind
    --> hh : LipschitzWith D h✝;  cv : ∀ (x y : Coordinates N), 0 ≤ h✝ (x + y) + h✝ (x - y) - 2 * h✝ x
    --> H : ∀ (x : Coordinates N), ∃ Φ, Tendsto Φ (𝓝[≠] 0) (𝓝 (m x)) ∧ ∀ (t : ℝ), t ≠ 0 → t ^ 2 * Φ t ≤ ∑ k, (h✝ (x + t • Pi.single k 1) + h✝ (x - t • Pi.single k 1) - 2 * h✝ x)
    --> ch : Continuous h✝;  t : ℝ;  x : Coordinates N
    --> h : ∀ (y : Coordinates N), dist x y ≤ 1 → y ∉ tsupport w  ⊢ w x * min (Δ t x) (m x) = 0
    · simp [image_eq_zero_of_notMem_tsupport (h x (by simp))]
    --> x : Coordinates N  ⊢ Tendsto (fun x_1 => min (Δ x_1 x) (m x)) (𝓝[>] 0) (𝓝 (m x))
    obtain ⟨Φ, h1, h2⟩ := H x
    --> Φ : ℝ → ℝ;  h1 : Tendsto Φ (𝓝[≠] 0) (𝓝 (m x))
    --> h2 : ∀ (t : ℝ), t ≠ 0 → t ^ 2 * Φ t ≤ ∑ k, (h (x + t • Pi.single k 1) + h (x - t • Pi.single k 1) - 2 * h x)
    refine tendsto_of_tendsto_of_tendsto_of_le_of_le' (g := fun t => min (Φ t) (m x))
      (by simpa using (h1.mono_left (nhdsGT_le_nhdsNE 0)).min (tendsto_const_nhds (x := m x)))
      tendsto_const_nhds (eventually_nhdsWithin_of_forall fun t (ht : 0 < t) =>
        min_le_min_right _ ((le_div_iff₀' (by positivity)).2 (h2 t ht.ne')))
      (.of_forall fun _ => min_le_right _ _)
  have B (v : Coordinates N) (hv : ‖v‖ = 1) : Tendsto (fun t : ℝ => ∫ x,
      t⁻¹ * (w (x + t • v) - w x) * (t⁻¹ * (h (x + t • v) - h x))) (𝓝[>] 0)
      (𝓝 (∫ x, lineDeriv ℝ w x v * lineDeriv ℝ h x v)) := by
    refine dominated hc (fun _ => C * D) (by fun_prop) ?_ ?_
    --> ⊢ ∀ᶠ (i : ℝ) in 𝓝[>] 0, (Continuous fun x => i⁻¹ * (w (x + i • v) - w x) * (i⁻¹ * (h (x + i • v) - h x))) ∧ ∀ (x : Coordinates N), |i⁻¹ * (w (x + i • v) - w x) * (i⁻¹ * (h (x + i • v) - h x))| ≤ ↑C * ↑D ∧ ((∀ (y : Coordinates N), dist x y ≤ 1 → y ∉ tsupport w) → i⁻¹ * (w (x + i • v) - w x) * (i⁻¹ * (h (x + i • v) - h x)) = 0)
    · filter_upwards [Ioc_mem_nhdsGT one_pos] with t ⟨t0, t1⟩
      --> t : ℝ;  t0 : 0 < t;  t1 : t ≤ 1
      --> ⊢ (Continuous fun x => t⁻¹ * (w (x + t • v) - w x) * (t⁻¹ * (h (x + t • v) - h x))) ∧ ∀ (x : Coordinates N), |t⁻¹ * (w (x + t • v) - w x) * (t⁻¹ * (h (x + t • v) - h x))| ≤ ↑C * ↑D ∧ (… → t⁻¹ * (w (x + t • v) - w x) * (t⁻¹ * (h (x + t • v) - h x)) = 0)
      have d x : dist (x + t • v) x = t := by simp [norm_smul, hv, t0.le]
      have q {K f} (hf : LipschitzWith K f) x : |t⁻¹ * (f (x + t • v) - f x)| ≤ K := by
        rw [abs_mul, abs_inv, abs_of_pos t0, inv_mul_le_iff₀' t0]
        --> ⊢ |f (x + t • v) - f x| ≤ ↑K * t
        exact (hf.dist_le_mul _ _).trans_eq (by rw [d])
      refine ⟨by fun_prop, fun x => ⟨?_, fun h => ?_⟩⟩
      --> x : Coordinates N  ⊢ |t⁻¹ * (w (x + t • v) - w x) * (t⁻¹ * (h (x + t • v) - h x))| ≤ ↑C * ↑D
      · rw [abs_mul]; /-> ⊢ |t⁻¹ * (w (x + t • v) - w x)| * |t⁻¹ * (h (x + t • v) - h x)| ≤ ↑C * ↑D -/ grw [q hw, q hh]
      --> hh : LipschitzWith D h✝;  cv : ∀ (x y : Coordinates N), 0 ≤ h✝ (x + y) + h✝ (x - y) - 2 * h✝ x
      --> H : ∀ (x : Coordinates N), ∃ Φ, Tendsto Φ (𝓝[≠] 0) (𝓝 (m x)) ∧ ∀ (t : ℝ), t ≠ 0 → t ^ 2 * Φ t ≤ ∑ k, (h✝ (x + t • Pi.single k 1) + h✝ (x - t • Pi.single k 1) - 2 * h✝ x)
      --> ch : Continuous h✝;  x : Coordinates N;  h : ∀ (y : Coordinates N), dist x y ≤ 1 → y ∉ tsupport w
      --> ⊢ t⁻¹ * (w (x + t • v) - w x) * (t⁻¹ * (h✝ (x + t • v) - h✝ x)) = 0
      · simp [image_eq_zero_of_notMem_tsupport (h x (by simp)),
          image_eq_zero_of_notMem_tsupport (h (x + t • v) (by rwa [dist_comm, d]))]
    --> ⊢ ∀ᵐ (x : Coordinates N), Tendsto (fun x_1 => x_1⁻¹ * (w (x + x_1 • v) - w x) * (x_1⁻¹ * (h (x + x_1 • v) - h x))) (𝓝[>] 0) (𝓝 (lineDeriv ℝ w x v * lineDeriv ℝ h x v))
    filter_upwards [hw.ae_lineDifferentiableAt v, hh.ae_lineDifferentiableAt v] with x a b
    --> x : Coordinates N;  a : LineDifferentiableAt ℝ w x v;  b : LineDifferentiableAt ℝ h x v
    exact a.hasLineDerivAt.tendsto_slope_zero_right.mul b.hasLineDerivAt.tendsto_slope_zero_right
  refine le_of_tendsto' (A.add (tendsto_finsetSum _ fun k _ => B _ (by simp [Pi.norm_single])))
    fun t => ?_
  --> t : ℝ
  --> ⊢ (∫ (x : Coordinates N), w x * min (Δ t x) (m x)) + ∑ c, ∫ (x : Coordinates N), t⁻¹ * (w (x + t • Pi.single c 1) - w x) * (t⁻¹ * (h (x + t • Pi.single c 1) - h x)) ≤ 0
  have parts v : ∫ x, (w (x + v) - w x) * (h (x + v) - h x) =
      -∫ x, w x * (h (x + v) + h (x - v) - 2 * h x) := by
    have i := int (g := fun x => h x - h (x - v)) (by fun_prop)
    --> i : Integrable (fun x => w x * (h x - h (x - v))) volume
    have j := i.comp_add_right v
    --> j : Integrable (fun t => w (t + v) * (h (t + v) - h (t + v - v))) volume
    have e := integral_add_right_eq_self (μ := volume) (fun x => w x * (h x - h (x - v))) v
    --> e : ∫ (x : Coordinates N), w (x + v) * (h (x + v) - h (x + v - v)) = ∫ (x : Coordinates N), w x * (h x - h (x - v))
    simp only [add_sub_cancel_right] at j e
    --> j : Integrable (fun t => w (t + v) * (h (t + v) - h t)) volume
    --> e : ∫ (x : Coordinates N), w (x + v) * (h (x + v) - h x) = ∫ (x : Coordinates N), w x * (h x - h (x - v))
    simp only [sub_mul]
    --> ⊢ ∫ (x : Coordinates N), w (x + v) * (h (x + v) - h x) - w x * (h (x + v) - h x) = …
    rw [integral_sub j (int (by fun_prop)), e, ← integral_sub i (int (by fun_prop)), ← integral_neg]
    --> ⊢ ∫ (a : Coordinates N), w a * (h a - h (a - v)) - w a * (h (a + v) - h a) = ∫ (a : Coordinates N), -(w a * (h (a + v) + h (a - v) - 2 * h a))
    congr! 2; /-> ⊢ w x✝ * (h x✝ - h (x✝ - v)) - w x✝ * (h (x✝ + v) - h x✝) = -(w x✝ * (h (x✝ + v) + h (x✝ - v) - 2 * h x✝)) -/ ring
  grw [integral_mono (g := fun x => w x * Δ t x) (int (by fun_prop)) (int (by fun_prop))
    fun x => mul_le_mul_of_nonneg_left (min_le_left _ (m x)) (w0 x)]
  --> ⊢ (∫ (x : Coordinates N), w x * Δ t x) + … ≤ 0
  simp only [mul_mul_mul_comm t⁻¹, integral_const_mul, parts, Δ, ← mul_div_assoc, mul_sum]
  --> ⊢ (∫ (x : Coordinates N), (∑ i, w x * (h (x + t • Pi.single i 1) + h (x - t • Pi.single i 1) - 2 * h x)) / t ^ 2) + ∑ x, t⁻¹ * t⁻¹ * -∫ (x_1 : Coordinates N), w x_1 * (h (x_1 + t • Pi.single x 1) + h (x_1 - t • Pi.single x 1) - 2 * h x_1) ≤ 0
  rw [integral_div, integral_finsetSum _ fun k _ => int (by fun_prop), ← mul_sum, sum_neg_distrib]
  --> ⊢ (∑ i, ∫ (a : Coordinates N), w a * (h (a + t • Pi.single i 1) + h (a - t • Pi.single i 1) - 2 * h a)) / t ^ 2 + t⁻¹ * t⁻¹ * -∑ x, … ≤ 0
  apply le_of_eq; /-> ⊢ (∑ i, ∫ (a : Coordinates N), w a * (h (a + t • Pi.single i 1) + h (a - t • Pi.single i 1) - 2 * h a)) / t ^ 2 + t⁻¹ * t⁻¹ * -∑ x, ∫ (x_1 : Coordinates N), w x_1 * (h (x_1 + t • Pi.single x 1) + h (x_1 - t • Pi.single x 1) - 2 * h x_1) = 0 -/ ring

variable {F : (Fin N → ℝ) → ℝ} {G : (Fin N → ℝ) → Fin N → ℝ}

lemma chain (hF : ContDiff ℝ 1 F) (hG : ∀ l y, HasLineDerivAt ℝ F (G l ⬝ᵥ y) l y)
    {x : Coordinates N} (hx : DifferentiableAt ℝ ev x) (v) :
    lineDeriv ℝ (F ∘ ev) x v = G (ev x) ⬝ᵥ fderiv ℝ ev x v := by
  have := (hF.differentiable (by simp) (ev x)).hasFDerivAt
  --> this : HasFDerivAt F (fderiv ℝ F (ev x)) (ev x)
  exact ((this.comp x hx.hasFDerivAt).hasLineDerivAt v).lineDeriv.trans
    ((this.hasLineDerivAt _).unique (hG _ _))

lemma Holds.invariant (H : Holds N B) (hF : ContDiff ℝ 1 F) (hc : HasCompactSupport F)
    (hG : ∀ l y, HasLineDerivAt ℝ F (G l ⬝ᵥ y) l y) : B * ∫ x, F (ev x) ^ 2 ≤
      (∫ x, G (ev x) ⬝ᵥ G (ev x)) / 2 + ∫ x, potential x * F (ev x) ^ 2 := by
  obtain ⟨C, hC⟩ := hF.lipschitzWith_of_hasCompactSupport hc (by simp)
  --> C : ℝ≥0;  hC : LipschitzWith C F
  refine (H.lipschitz (hC.comp ev_lip) (ev_supp hc)).trans_eq ?_
  --> ⊢ (∫ (x : Coordinates N), ∑ k, lineDeriv ℝ (F ∘ ev) x (Pi.single k 1) ^ 2) / 2 + ∫ (x : Coordinates N), potential x * (F ∘ ev) x ^ 2 = …
  congr 2
  --> ⊢ ∫ (x : Coordinates N), … = ∫ (x : Coordinates N), G (ev x) ⬝ᵥ G (ev x)
  refine integral_congr_ae (ev_lip.ae_differentiableAt.mono fun x hx => ?_)
  --> x : Coordinates N;  hx : DifferentiableAt ℝ ev x
  --> ⊢ (fun x => ∑ k, lineDeriv ℝ (F ∘ ev) x (Pi.single k 1) ^ 2) x = (fun x => G (ev x) ⬝ᵥ G (ev x)) x
  simp only [chain hF hG hx, sq, (ev_deriv hx.hasFDerivAt).1]

/-- The loop equation for the flow toward the orbit of `γ`, as an inequality. -/
lemma loop {γ : Fin N → ℝ} (hγ : StrictMono γ) (hF : ContDiff ℝ 1 F) (hc : HasCompactSupport F)
    (hG : ∀ l y, HasLineDerivAt ℝ F (G l ⬝ᵥ y) l y) (F0 : ∀ l, 0 ≤ F l) :
    0 ≤ ∫ x, (F (ev x) * (N + 2 * curv γ ⬝ᵥ (ev x - γ)) + G (ev x) ⬝ᵥ (ev x - γ)) := by
  obtain ⟨C, hC⟩ := hF.lipschitzWith_of_hasCompactSupport hc (by simp)
  --> C : ℝ≥0;  hC : LipschitzWith C F
  have hw := hC.comp ev_lip
  --> hw : LipschitzWith (C * ↑N) (F ∘ ev)
  have cs : HasCompactSupport (F ∘ ev) := ev_supp hc
  let L : (Fin N → ℝ) →L[ℝ] ℝ := (dotProductBilin ℝ ℝ γ).toContinuousLinearMap
  have hh := L.lipschitz.comp ev_lip
  --> hh : LipschitzWith (‖L‖₊ * ↑N) (⇑L ∘ ev)
  have W := laplace_weak hw cs (fun _ => F0 _) hh (by fun_prop) (ev_convex hγ.monotone)
    (laplace_point hγ.monotone)
  --> W : (∫ (x : Coordinates N), (F ∘ ev) x * (4 * curv γ ⬝ᵥ γ - 2 * curv γ ⬝ᵥ ev x)) + ∑ k, ∫ (x : Coordinates N), lineDeriv ℝ (F ∘ ev) x (Pi.single k 1) * lineDeriv ℝ (⇑L ∘ ev) x (Pi.single k 1) ≤ 0
  have sc k : ∫ x, lineDeriv ℝ (F ∘ ev) x (Pi.single k 1) * x k = -∫ x, (F ∘ ev) x := by
    have := (LipschitzWith.eval k).integral_lineDeriv_mul_eq (μ := volume) hw cs (-Pi.single k 1)
    --> this : ∫ (x : Coordinates N), lineDeriv ℝ (Function.eval k) x (-Pi.single k 1) * (F ∘ ev) x = ∫ (x : Coordinates N), lineDeriv ℝ (F ∘ ev) x (- -Pi.single k 1) * Function.eval k x
    rw [neg_neg] at this
    --> this : … = ∫ (x : Coordinates N), lineDeriv ℝ (F ∘ ev) x (Pi.single k 1) * Function.eval k x
    rw [← this, ← integral_neg]; /-> ⊢ ∫ (x : Coordinates N), lineDeriv ℝ (Function.eval k) x (-Pi.single k 1) * (F ∘ ev) x = ∫ (a : Coordinates N), -(F ∘ ev) a -/ simp [lineDeriv]
  have n2 : 2 * curv γ ⬝ᵥ γ = N * N - N := by
    have e i j : (γ i - γ j) * (γ i - γ j)⁻¹ = 1 - if i = j then 1 else 0 := by
      by_cases h : i = j <;> simp [h, sub_eq_zero, hγ.injective.eq_iff]
    simp [← curv_dot, e]
  have int {g} (hg : Continuous g) : Integrable fun x => (F ∘ ev) x * g x :=
    (hw.continuous.mul hg).integrable_of_hasCompactSupport cs.mul_right
  have i1 k := line_int hw cs (continuous_apply k).locallyIntegrable (Pi.single k 1)
  --> i1 : ∀ (k : Fin N × Fin N), Integrable (fun x => lineDeriv ℝ (F ∘ ev) x (Pi.single k 1) * x k) volume
  have i2 v := line_int hw cs (hh.locallyIntegrable_lineDeriv v) v
  --> i2 : ∀ (v : Coordinates N), Integrable (fun x => lineDeriv ℝ (F ∘ ev) x v * lineDeriv ℝ (⇑L ∘ ev) x v) volume
  have S : (∫ x, (F ∘ ev) x * (N * N)) + ∑ k, ∫ x, lineDeriv ℝ (F ∘ ev) x (Pi.single k 1) * x k
      = 0 := by simp [sc, integral_mul_const]; /-> ⊢ (∫ (a : Coordinates N), F (ev a)) * (↑N * ↑N) + -(↑N * ↑N * ∫ (a : Coordinates N), F (ev a)) = 0 -/ ring
  have j1 := integrable_finsetSum univ fun k _ => i1 k
  --> j1 : Integrable (fun a => ∑ i, lineDeriv ℝ (F ∘ ev) a (Pi.single i 1) * a i) volume
  have j2 := integrable_finsetSum univ fun k _ => i2 (Pi.single k 1)
  --> j2 : Integrable (fun a => ∑ i, lineDeriv ℝ (F ∘ ev) a (Pi.single i 1) * lineDeriv ℝ (⇑L ∘ ev) a (Pi.single i 1)) volume
  rw [← integral_finsetSum _ fun k _ => i1 k, ← integral_add (int (by fun_prop)) j1] at S
  --> S : ∫ (a : Coordinates N), (F ∘ ev) a * (↑N * ↑N) + ∑ i, lineDeriv ℝ (F ∘ ev) a (Pi.single i 1) * a i = 0
  rw [← integral_finsetSum _ fun k _ => i2 _, ← integral_add (int (by fun_prop)) j2] at W
  --> W : ∫ (a : Coordinates N), (F ∘ ev) a * (4 * curv γ ⬝ᵥ γ - 2 * curv γ ⬝ᵥ ev a) + ∑ i, lineDeriv ℝ (F ∘ ev) a (Pi.single i 1) * lineDeriv ℝ (⇑L ∘ ev) a (Pi.single i 1) ≤ 0
  refine (sub_nonneg.2 (W.trans S.ge)).trans_eq ?_
  --> ⊢ (∫ (a : Coordinates N), (F ∘ ev) a * (↑N * ↑N) + ∑ i, lineDeriv ℝ (F ∘ ev) a (Pi.single i 1) * a i) - ∫ (a : Coordinates N), (F ∘ ev) a * (4 * curv γ ⬝ᵥ γ - 2 * curv γ ⬝ᵥ ev a) + ∑ i, lineDeriv ℝ (F ∘ ev) a (Pi.single i 1) * lineDeriv ℝ (⇑L ∘ ev) a (Pi.single i 1) = …
  rw [← integral_sub ((int (by fun_prop)).fun_add j1) ((int (by fun_prop)).fun_add j2)]
  --> ⊢ ∫ (a : Coordinates N), … - (… + …) = …
  refine integral_congr_ae (ev_lip.ae_differentiableAt.mono fun x hx => ?_)
  --> x : Coordinates N;  hx : DifferentiableAt ℝ ev x  ⊢ (fun a => …) x = (fun x => …) x
  simp only [chain hF hG hx, ev_deriv hx.hasFDerivAt, dotProduct_sub, Function.comp_apply,
    chain (G := fun _ => γ) L.contDiff (fun _ y => L.hasFDerivAt.hasLineDerivAt y) hx]
  --> ⊢ F (ev x) * (↑N * ↑N) + G (ev x) ⬝ᵥ ev x - (F (ev x) * (4 * curv γ ⬝ᵥ γ - 2 * curv γ ⬝ᵥ ev x) + G (ev x) ⬝ᵥ γ) = F (ev x) * (↑N + 2 * (curv γ ⬝ᵥ ev x - curv γ ⬝ᵥ γ)) + (G (ev x) ⬝ᵥ ev x - G (ev x) ⬝ᵥ γ)
  linear_combination -F (ev x) * n2

end Boot
end

/-! ## The upper bound, from a trial state near the orbit of a master field -/
noncomputable section
namespace Boot
open Finset Filter Topology Real
variable {N : ℕ} {γ : Fin N → ℝ} {B Q : ℝ}

lemma ramp_deriv (m : ℕ) (t : ℝ) :
    HasDerivAt (fun t : ℝ => max t 0 ^ (m + 2)) ((m + 2) * max t 0 ^ (m + 1)) t := …  -- left out, as it's proved elsewhere

def cut (γ : Fin N → ℝ) (Q : ℝ) (l : Fin N → ℝ) : ℝ := max (1 - (l - γ) ⬝ᵥ (l - γ) / Q) 0

lemma trial (γ s : Fin N → ℝ) (hQ : 0 < Q) (m : ℕ) :
    let F l := cut γ Q l ^ (m + 2) * exp (-(s ⬝ᵥ l))
    ContDiff ℝ 1 F ∧ HasCompactSupport F ∧ ∀ l y, HasLineDerivAt ℝ F
      ((-(cut γ Q l ^ (m + 1) * exp (-(s ⬝ᵥ l))) •
        ((2 * (m + 2) / Q) • (l - γ) + cut γ Q l • s)) ⬝ᵥ y) l y := by
  refine ⟨?_, .intro (isCompact_closedBall γ √Q) fun l hl => ?_, fun l y => ?_⟩
  --> ⊢ ContDiff ℝ 1 fun l => cut γ Q l ^ (m + 2) * rexp (-(s ⬝ᵥ l))
  · have : ContDiff ℝ 1 fun t : ℝ => max t 0 ^ (m + 2) := contDiff_one_iff_deriv.2
      ⟨fun t => (ramp_deriv m t).differentiableAt, by rw [deriv_eq (ramp_deriv m)]; /-> ⊢ Continuous fun x => (↑m + 2) * max x 0 ^ (m + 1) -/ fun_prop⟩
    refine (this.comp (f := fun l => 1 - (l - γ) ⬝ᵥ (l - γ) / Q) ?_).mul ?_ <;>
      unfold dotProduct <;> simp -failIfUnchanged only [Pi.sub_apply] <;> fun_prop
  --> l : Fin N → ℝ;  hl : l ∉ Metric.closedBall γ √Q  ⊢ cut γ Q l ^ (m + 2) * rexp (-(s ⬝ᵥ l)) = 0
  · suffices cut γ Q l = 0 by simp [this]
    refine max_eq_right (sub_nonpos.2 ((one_le_div hQ).2 (le_of_not_ge fun h => hl ?_)))
    --> h : (l - γ) ⬝ᵥ (l - γ) ≤ Q  ⊢ l ∈ Metric.closedBall γ √Q
    exact (dist_pi_le_iff (sqrt_nonneg _)).2 fun i => abs_le_sqrt ((dot_le (l - γ) i).trans h)
  --> l y : Fin N → ℝ  ⊢ HasLineDerivAt ℝ (fun l => …) … l y
  have d i : HasDerivAt (fun t : ℝ => l i + t * y i) (y i) 0 := (hasDerivAt_mul_const _).const_add _
  have d1 := HasDerivAt.fun_sum (u := univ) fun i _ =>
    ((d i).sub_const (γ i)).fun_mul ((d i).sub_const (γ i))
  --> d1 : HasDerivAt (fun y_1 => ∑ i, (l i + y_1 * y i - γ i) * (l i + y_1 * y i - γ i)) (∑ i, (y i * (l i + 0 * y i - γ i) + (l i + 0 * y i - γ i) * y i)) 0
  have d2 := HasDerivAt.fun_sum (u := univ) fun i _ => (d i).const_mul (s i)
  --> d2 : HasDerivAt (fun y_1 => ∑ i, s i * (l i + y_1 * y i)) (∑ i, s i * y i) 0
  refine (((ramp_deriv m _).comp 0 ((d1.div_const Q).const_sub 1)).fun_mul
    d2.fun_neg.exp).congr_deriv ?_
  --> ⊢ (↑m + 2) * max (1 - (∑ i, (l i + 0 * y i - γ i) * (l i + 0 * y i - γ i)) / Q) 0 ^ (m + 1) * -((∑ i, (y i * (l i + 0 * y i - γ i) + (l i + 0 * y i - γ i) * y i)) / Q) * rexp (-∑ i, s i * (l i + 0 * y i)) + ((fun t => max t 0 ^ (m + 2)) ∘ fun x => 1 - (∑ i, (l i + x * y i - γ i) * (l i + x * y i - γ i)) / Q) 0 * (rexp (-∑ i, s i * (l i + 0 * y i)) * -∑ i, s i * y i) = … ⬝ᵥ y
  simp only [smul_dotProduct, add_dotProduct, smul_eq_mul]
  --> ⊢ … = … * (2 * (↑m + 2) / Q * (l - γ) ⬝ᵥ y + cut γ Q l * s ⬝ᵥ y)
  simp only [cut, dotProduct, Function.comp, zero_mul, add_zero, Pi.sub_apply, sum_add_distrib,
    mul_comm (y _)]
  ring

/-- The energy of the state `cut² exp (-curv γ ⬝ ev)`. -/
lemma variational (H : Holds N B) (hγ : StrictMono γ) (hQ : 0 < Q) {δ V : ℝ} (hδ : 0 < δ)
    (hV : ∀ x, (∀ i, (ev x i - γ i) ^ 2 ≤ Q) → potential x ≤ V) :
    B ≤ (1 + δ) / 2 * curv γ ⬝ᵥ curv γ + (1 + δ⁻¹) / Q * ((N + 6) * (N + 8) / 6) + V := by
  let f (m : ℕ) x := cut γ Q (ev x) ^ (m + 2) * exp (-(((2 : ℝ) • curv γ) ⬝ᵥ ev x))
  have T := trial γ ((2 : ℝ) • curv γ) hQ
  --> T : ∀ (m : ℕ), have F := fun l => cut γ Q l ^ (m + 2) * rexp (-(2 • curv γ ⬝ᵥ l)); ContDiff ℝ 1 F ∧ HasCompactSupport F ∧ ∀ (l y : Fin N → ℝ), HasLineDerivAt ℝ F (-(cut γ Q l ^ (m + 1) * rexp (-(2 • curv γ ⬝ᵥ l))) • ((2 * (↑m + 2) / Q) • (l - γ) + cut γ Q l • 2 • curv γ) ⬝ᵥ y) l y
  have u0 l : 0 ≤ cut γ Q l := le_max_right _ _
  have f0 m x : 0 ≤ f m x := by have := u0 (ev x); /-> this : 0 ≤ cut γ Q (ev x) -/ positivity
  have fc m : Continuous (f m) := (T m).1.continuous.comp ev_cont
  have fs m : HasCompactSupport (f m) := ev_supp (T m).2.1
  have fi m : Integrable (f m) := (fc m).integrable_of_hasCompactSupport (fs m)
  have alt l : cut γ Q l = 0 ∨ (l - γ) ⬝ᵥ (l - γ) = Q * (1 - cut γ Q l) :=
    (max_choice _ _).symm.imp_right fun h => by rw [cut, h]; field_simp; /-> l : Fin N → ℝ;  h : max (1 - (l - γ) ⬝ᵥ (l - γ) / Q) 0 = 1 - (l - γ) ⬝ᵥ (l - γ) / Q  ⊢ (l - γ) ⬝ᵥ (l - γ) = Q - (Q - (l - γ) ⬝ᵥ (l - γ)) -/ ring
  have step (m : ℕ) : 0 ≤ (N + 2 * (m + 3)) * (∫ x, f (m + 1) x) - 2 * (m + 3) * ∫ x, f m x := by
    obtain ⟨a, b, c⟩ := T (m + 1)
    --> a : ContDiff ℝ 1 fun l => cut γ Q l ^ (m + 1 + 2) * rexp (-(2 • curv γ ⬝ᵥ l))
    --> b : HasCompactSupport fun l => cut γ Q l ^ (m + 1 + 2) * rexp (-(2 • curv γ ⬝ᵥ l))
    --> c : ∀ (l y : Fin N → ℝ), HasLineDerivAt ℝ (fun l => cut γ Q l ^ (m + 1 + 2) * rexp (-(2 • curv γ ⬝ᵥ l))) (-(cut γ Q l ^ (m + 1 + 1) * rexp (-(2 • curv γ ⬝ᵥ l))) • ((2 * (↑(m + 1) + 2) / Q) • (l - γ) + cut γ Q l • 2 • curv γ) ⬝ᵥ y) l y
    refine (loop hγ a b c fun l => by have := u0 l; positivity).trans_eq ?_
    --> ⊢ ∫ (x : Coordinates N), cut γ Q (ev x) ^ (m + 1 + 2) * rexp (-(2 • curv γ ⬝ᵥ ev x)) * (↑N + 2 * curv γ ⬝ᵥ (ev x - γ)) + -(cut γ Q (ev x) ^ (m + 1 + 1) * rexp (-(2 • curv γ ⬝ᵥ ev x))) • ((2 * (↑(m + 1) + 2) / Q) • (ev x - γ) + cut γ Q (ev x) • 2 • curv γ) ⬝ᵥ (ev x - γ) = …
    rw [← integral_const_mul, ← integral_const_mul,
      ← integral_sub ((fi _).const_mul _) ((fi _).const_mul _)]
    --> ⊢ … = ∫ (a : Coordinates N), (↑N + 2 * (↑m + 3)) * f (m + 1) a - 2 * (↑m + 3) * f m a
    congr 1; ext x
    --> x : Coordinates N  ⊢ … = (↑N + 2 * (↑m + 3)) * f (m + 1) x - 2 * (↑m + 3) * f m x
    simp only [f, smul_dotProduct, add_dotProduct, smul_eq_mul]
    --> ⊢ cut γ Q (ev x) ^ (m + 1 + 2) * rexp (-(2 * curv γ ⬝ᵥ ev x)) * (↑N + 2 * curv γ ⬝ᵥ (ev x - γ)) + -(cut γ Q (ev x) ^ (m + 1 + 1) * rexp (-(2 * curv γ ⬝ᵥ ev x))) * (2 * (↑(m + 1) + 2) / Q * (ev x - γ) ⬝ᵥ (ev x - γ) + cut γ Q (ev x) * (2 * curv γ ⬝ᵥ (ev x - γ))) = (↑N + 2 * (↑m + 3)) * (cut γ Q (ev x) ^ (m + 1 + 2) * rexp (-(2 * curv γ ⬝ᵥ ev x))) - 2 * (↑m + 3) * (cut γ Q (ev x) ^ (m + 2) * rexp (-(2 * curv γ ⬝ᵥ ev x)))
    rcases alt (ev x) with h | h <;> rw [h]
    --> h : cut γ Q (ev x) = 0
    --> ⊢ 0 ^ (m + 1 + 2) * rexp (-(2 * curv γ ⬝ᵥ ev x)) * (↑N + 2 * curv γ ⬝ᵥ (ev x - γ)) + -(0 ^ (m + 1 + 1) * rexp (-(2 * curv γ ⬝ᵥ ev x))) * (… + 0 * (2 * curv γ ⬝ᵥ (ev x - γ))) = (↑N + 2 * (↑m + 3)) * (0 ^ (m + 1 + 2) * rexp (-(2 * curv γ ⬝ᵥ ev x))) - 2 * (↑m + 3) * (0 ^ (m + 2) * rexp (-(2 * curv γ ⬝ᵥ ev x)))
    · simp
    --> h : (ev x - γ) ⬝ᵥ (ev x - γ) = Q * (1 - cut γ Q (ev x))
    --> ⊢ … + … * (2 * (↑(m + 1) + 2) / Q * (Q * (1 - cut γ Q (ev x))) + …) = …
    · push_cast; field_simp; /-> ⊢ cut γ Q (ev x) ^ (m + 1 + 2) * (↑N + 2 * curv γ ⬝ᵥ (ev x - γ)) + -(2 * cut γ Q (ev x) ^ (m + 1 + 1) * ((↑m + 1 + 2) * (1 - cut γ Q (ev x)) + curv γ ⬝ᵥ (ev x - γ) * cut γ Q (ev x))) = cut γ Q (ev x) ^ (m + 1 + 2) * (↑N + 2 * (↑m + 3)) - 2 * cut γ Q (ev x) ^ (m + 1 + 1) * (↑m + 3) -/ ring
  obtain ⟨x, hx⟩ := ev_surj hγ.monotone
  --> x : Coordinates N;  hx : ev x = γ
  have pos : 0 < ∫ x, f 2 x := (fc 2).integral_pos_of_hasCompactSupport_nonneg_nonzero (x := x)
    (fs 2) (f0 2) (by simp [f, hx, cut])
  obtain ⟨a, b, c⟩ := trial γ (curv γ) hQ 0
  --> a : ContDiff ℝ 1 fun l => cut γ Q l ^ (0 + 2) * rexp (-(curv γ ⬝ᵥ l))
  --> b : HasCompactSupport fun l => cut γ Q l ^ (0 + 2) * rexp (-(curv γ ⬝ᵥ l))
  --> c : ∀ (l y : Fin N → ℝ), HasLineDerivAt ℝ (fun l => cut γ Q l ^ (0 + 2) * rexp (-(curv γ ⬝ᵥ l))) (-(cut γ Q l ^ (0 + 1) * rexp (-(curv γ ⬝ᵥ l))) • ((2 * (↑0 + 2) / Q) • (l - γ) + cut γ Q l • curv γ) ⬝ᵥ y) l y
  have E := H.invariant a b c
  have ex l : exp (-(((2 : ℝ) • curv γ) ⬝ᵥ l)) = exp (-(curv γ ⬝ᵥ l)) ^ 2 := by
    simp [← exp_nat_mul]
  have e x : (cut γ Q (ev x) ^ (0 + 2) * exp (-(curv γ ⬝ᵥ ev x))) ^ 2 = f 2 x := by
    simp only [f, ex]; /-> ⊢ … = cut γ Q (ev x) ^ (2 + 2) * rexp (-(curv γ ⬝ᵥ ev x)) ^ 2 -/ ring
  simp only [e] at E
  --> E : B * ∫ (x : Coordinates N), f 2 x ≤ (∫ (x : Coordinates N), -(cut γ Q (ev x) ^ (0 + 1) * rexp (-(curv γ ⬝ᵥ ev x))) • ((2 * (↑0 + 2) / Q) • (ev x - γ) + cut γ Q (ev x) • curv γ) ⬝ᵥ -(cut γ Q (ev x) ^ (0 + 1) * rexp (-(curv γ ⬝ᵥ ev x))) • ((2 * (↑0 + 2) / Q) • (ev x - γ) + cut γ Q (ev x) • curv γ)) / 2 + ∫ (x : Coordinates N), potential x * f 2 x
  have pot : ∫ x, potential x * f 2 x ≤ ∫ x, V * f 2 x := by
    refine integral_mono ((potential_cont.mul (fc 2)).integrable_of_hasCompactSupport
      (fs 2).mul_left) ((fi 2).const_mul V) fun x => ?_
    --> hx : ev x✝ = γ  ⊢ potential x * f 2 x ≤ V * f 2 x
    rcases alt (ev x) with h | h
    --> h : cut γ Q (ev x) = 0
    · simp [f, h]
    --> h : (ev x - γ) ⬝ᵥ (ev x - γ) = Q * (1 - cut γ Q (ev x))
    exact mul_le_mul_of_nonneg_right
      (hV x fun i => (dot_le (ev x - γ) i).trans (by nlinarith [u0 (ev x)])) (f0 2 x)
  have i1 := (fi 2).const_mul ((1 + δ) * curv γ ⬝ᵥ curv γ)
  --> i1 : Integrable (fun x => (1 + δ) * curv γ ⬝ᵥ curv γ * f 2 x) volume
  have i2 := (fi 0).const_mul (16 * ((1 + δ⁻¹) / Q))
  --> i2 : Integrable (fun x => 16 * ((1 + δ⁻¹) / Q) * f 0 x) volume
  have nn (v : Fin N → ℝ) : 0 ≤ v ⬝ᵥ v := sum_nonneg fun i _ => mul_self_nonneg _
  replace E := E.trans (add_le_add (div_le_div_of_nonneg_right (integral_mono_of_nonneg
    (.of_forall fun x => nn _) (i1.fun_add i2) (.of_forall fun x => by
      --> hx : ev x✝ = γ
      --> ⊢ (fun x => -(cut γ Q (ev x) ^ (0 + 1) * rexp (-(curv γ ⬝ᵥ ev x))) • ((2 * (↑0 + 2) / Q) • (ev x - γ) + cut γ Q (ev x) • curv γ) ⬝ᵥ -(cut γ Q (ev x) ^ (0 + 1) * rexp (-(curv γ ⬝ᵥ ev x))) • ((2 * (↑0 + 2) / Q) • (ev x - γ) + cut γ Q (ev x) • curv γ)) x ≤ (fun i => (1 + δ) * curv γ ⬝ᵥ curv γ * f 2 i + 16 * ((1 + δ⁻¹) / Q) * f 0 i) x
      have := alt (ev x)
      --> this : cut γ Q (ev x) = 0 ∨ (ev x - γ) ⬝ᵥ (ev x - γ) = Q * (1 - cut γ Q (ev x))
      have := u0 (ev x)
      --> this : 0 ≤ cut γ Q (ev x)
      simp only [f, ex]
      --> ⊢ … ≤ (1 + δ) * curv γ ⬝ᵥ curv γ * (cut γ Q (ev x) ^ (2 + 2) * rexp (-(curv γ ⬝ᵥ ev x)) ^ 2) + 16 * ((1 + δ⁻¹) / Q) * (cut γ Q (ev x) ^ (0 + 2) * rexp (-(curv γ ⬝ᵥ ev x)) ^ 2)
      generalize ev x - γ = d, cut γ Q (ev x) = u, exp (-(curv γ ⬝ᵥ ev x)) = w at *
      --> d : Fin N → ℝ;  u w : ℝ;  this✝ : u = 0 ∨ d ⬝ᵥ d = Q * (1 - u);  this : 0 ≤ u
      --> ⊢ -(u ^ (0 + 1) * w) • ((2 * (↑0 + 2) / Q) • d + u • curv γ) ⬝ᵥ -(u ^ (0 + 1) * w) • ((2 * (↑0 + 2) / Q) • d + u • curv γ) ≤ (1 + δ) * curv γ ⬝ᵥ curv γ * (u ^ (2 + 2) * w ^ 2) + 16 * ((1 + δ⁻¹) / Q) * (u ^ (0 + 2) * w ^ 2)
      have n := nn ((4 / Q) • d + (-δ * u) • curv γ)
      --> n : 0 ≤ ((4 / Q) • d + (-δ * u) • curv γ) ⬝ᵥ ((4 / Q) • d + (-δ * u) • curv γ)
      replace n := add_nonneg (div_nonneg n hδ.le) (show 0 ≤ 16 * (1 + δ⁻¹) / Q * u by positivity)
      --> n : 0 ≤ ((4 / Q) • d + (-δ * u) • curv γ) ⬝ᵥ ((4 / Q) • d + (-δ * u) • curv γ) / δ + 16 * (1 + δ⁻¹) / Q * u
      rcases ‹_ ∨ _› with h | h
      --> h : u = 0
      · simp [h]
      --> h : d ⬝ᵥ d = Q * (1 - u)
      simp only [smul_dotProduct, add_dotProduct, dotProduct_smul, dotProduct_add, smul_eq_mul, h,
        dotProduct_comm d (curv γ)] at n ⊢
      --> n : 0 ≤ (4 / Q * (4 / Q * (Q * (1 - u)) + -δ * u * curv γ ⬝ᵥ d) + -δ * u * (4 / Q * curv γ ⬝ᵥ d + -δ * u * curv γ ⬝ᵥ curv γ)) / δ + 16 * (1 + δ⁻¹) / Q * u
      --> ⊢ -(u ^ (0 + 1) * w) * (2 * (↑0 + 2) / Q * (-(u ^ (0 + 1) * w) * (2 * (↑0 + 2) / Q * (Q * (1 - u)) + u * curv γ ⬝ᵥ d)) + u * (-(u ^ (0 + 1) * w) * (2 * (↑0 + 2) / Q * curv γ ⬝ᵥ d + u * curv γ ⬝ᵥ curv γ))) ≤ …
      refine sub_nonneg.1 ((mul_nonneg (sq_nonneg (u * w)) n).trans_eq ?_)
      --> ⊢ (u * w) ^ 2 * ((4 / Q * (4 / Q * (Q * (1 - u)) + -δ * u * curv γ ⬝ᵥ d) + -δ * u * (4 / Q * curv γ ⬝ᵥ d + -δ * u * curv γ ⬝ᵥ curv γ)) / δ + 16 * (1 + δ⁻¹) / Q * u) = … - -(u ^ (0 + 1) * w) * (2 * (↑0 + 2) / Q * (-(u ^ (0 + 1) * w) * (2 * (↑0 + 2) / Q * (Q * (1 - u)) + u * curv γ ⬝ᵥ d)) + u * (-(u ^ (0 + 1) * w) * (2 * (↑0 + 2) / Q * curv γ ⬝ᵥ d + u * curv γ ⬝ᵥ curv γ)))
      push_cast; field_simp; ring)) two_pos.le) pot)
  --> E : B * ∫ (x : Coordinates N), f 2 x ≤ (∫ (a : Coordinates N), (1 + δ) * curv γ ⬝ᵥ curv γ * f 2 a + 16 * ((1 + δ⁻¹) / Q) * f 0 a) / 2 + ∫ (x : Coordinates N), V * f 2 x
  rw [integral_add i1 i2] at E
  --> E : B * ∫ (x : Coordinates N), f 2 x ≤ ((∫ (a : Coordinates N), (1 + δ) * curv γ ⬝ᵥ curv γ * f 2 a) + ∫ (a : Coordinates N), 16 * ((1 + δ⁻¹) / Q) * f 0 a) / 2 + ∫ (x : Coordinates N), V * f 2 x
  simp only [integral_const_mul] at E
  --> E : B * ∫ (x : Coordinates N), f 2 x ≤ (((1 + δ) * curv γ ⬝ᵥ curv γ * ∫ (x : Coordinates N), f 2 x) + 16 * ((1 + δ⁻¹) / Q) * ∫ (a : Coordinates N), f 0 a) / 2 + V * ∫ (x : Coordinates N), f 2 x
  refine le_of_mul_le_mul_right ?_ pos
  --> ⊢ B * ∫ (x : Coordinates N), f 2 x ≤ (… + V) * ∫ (x : Coordinates N), f 2 x
  have s0 := step 0
  --> s0 : 0 ≤ ((↑N + 2 * (↑0 + 3)) * ∫ (x : Coordinates N), f (0 + 1) x) - 2 * (↑0 + 3) * ∫ (x : Coordinates N), f 0 x
  have s1 := step 1
  --> s1 : 0 ≤ ((↑N + 2 * (↑1 + 3)) * ∫ (x : Coordinates N), f (1 + 1) x) - 2 * (↑1 + 3) * ∫ (x : Coordinates N), f 1 x
  push_cast at s0 s1
  --> s0 : 0 ≤ ((↑N + 2 * (0 + 3)) * ∫ (x : Coordinates N), f 1 x) - 2 * (0 + 3) * ∫ (x : Coordinates N), f 0 x
  --> s1 : 0 ≤ ((↑N + 2 * (1 + 3)) * ∫ (x : Coordinates N), f 2 x) - 2 * (1 + 3) * ∫ (x : Coordinates N), f 1 x
  linear_combination E + (1 + δ⁻¹) / Q * (4 / 3 * s0 + ((N : ℝ) + 6) / 6 * s1)

lemma curv_sq (hγ : StrictMono γ) : curv γ ⬝ᵥ curv γ = ∑ i, ∑ j, (γ i - γ j)⁻¹ ^ 2 := by
  have c := cyclic fun i j l =>
    (γ i - γ j)⁻¹ * (γ i - γ l)⁻¹ - if j = l then (γ i - γ j)⁻¹ ^ 2 else 0
  --> c : ∑ i, ∑ j, ∑ l, (((γ i - γ j)⁻¹ * (γ i - γ l)⁻¹ - if j = l then (γ i - γ j)⁻¹ ^ 2 else 0) + ((γ j - γ l)⁻¹ * (γ j - γ i)⁻¹ - if l = i then (γ j - γ l)⁻¹ ^ 2 else 0) + ((γ l - γ i)⁻¹ * (γ l - γ j)⁻¹ - if i = j then (γ l - γ i)⁻¹ ^ 2 else 0)) = 3 * ∑ i, ∑ j, ∑ l, ((γ i - γ j)⁻¹ * (γ i - γ l)⁻¹ - if j = l then (γ i - γ j)⁻¹ ^ 2 else 0)
  rw [sum_eq_zero fun i _ => sum_eq_zero fun j _ => sum_eq_zero fun l _ => ?_] at c
  --> c : 0 = 3 * ∑ i, ∑ j, ∑ l, ((γ i - γ j)⁻¹ * (γ i - γ l)⁻¹ - if j = l then (γ i - γ j)⁻¹ ^ 2 else 0)
  · simp only [sum_sub_distrib, sum_ite_eq, mem_univ, if_true, ← sum_mul_sum] at c
    --> c : 0 = 3 * (∑ x, (∑ i, (γ x - γ i)⁻¹) * ∑ i, (γ x - γ i)⁻¹ - ∑ x, ∑ x_1, (γ x - γ x_1)⁻¹ ^ 2)
    simp only [dotProduct, curv]; /-> ⊢ ∑ i, (∑ j, (γ i - γ j)⁻¹) * ∑ j, (γ i - γ j)⁻¹ = ∑ i, ∑ j, (γ i - γ j)⁻¹ ^ 2 -/ linarith
  --> i : Fin N;  x✝² : i ∈ univ;  j : Fin N;  x✝¹ : j ∈ univ;  l : Fin N;  x✝ : l ∈ univ
  --> ⊢ ((γ i - γ j)⁻¹ * (γ i - γ l)⁻¹ - if j = l then (γ i - γ j)⁻¹ ^ 2 else 0) + ((γ j - γ l)⁻¹ * (γ j - γ i)⁻¹ - if l = i then (γ j - γ l)⁻¹ ^ 2 else 0) + ((γ l - γ i)⁻¹ * (γ l - γ j)⁻¹ - if i = j then (γ l - γ i)⁻¹ ^ 2 else 0) = 0
  simp only [← hγ.injective.eq_iff]
  --> ⊢ ((γ i - γ j)⁻¹ * (γ i - γ l)⁻¹ - if γ j = γ l then (γ i - γ j)⁻¹ ^ 2 else 0) + ((γ j - γ l)⁻¹ * (γ j - γ i)⁻¹ - if γ l = γ i then (γ j - γ l)⁻¹ ^ 2 else 0) + ((γ l - γ i)⁻¹ * (γ l - γ j)⁻¹ - if γ i = γ j then (γ l - γ i)⁻¹ ^ 2 else 0) = 0
  generalize γ i = x, γ j = y, γ l = z
  --> x y z : ℝ
  --> ⊢ ((x - y)⁻¹ * (x - z)⁻¹ - if y = z then (x - y)⁻¹ ^ 2 else 0) + ((y - z)⁻¹ * (y - x)⁻¹ - if z = x then (y - z)⁻¹ ^ 2 else 0) + ((z - x)⁻¹ * (z - y)⁻¹ - if x = y then (z - x)⁻¹ ^ 2 else 0) = 0
  clear c
  split_ifs <;> subst_vars <;> try (simp [sq]; done)
  --> h✝² : ¬y = z;  h✝¹ : ¬z = x;  h✝ : ¬x = y
  --> ⊢ (x - y)⁻¹ * (x - z)⁻¹ - 0 + ((y - z)⁻¹ * (y - x)⁻¹ - 0) + ((z - x)⁻¹ * (z - y)⁻¹ - 0) = 0
  have : y - z ≠ 0 := sub_ne_zero.2 ‹_›
  have : z - x ≠ 0 := sub_ne_zero.2 ‹_›
  have : x - y ≠ 0 := sub_ne_zero.2 ‹_›
  rw [← neg_sub z x, ← neg_sub x y, ← neg_sub y z]; field_simp; /-> ⊢ (-1 - (x - y) * (z - x) * 0) * (y - z) + (z - x) * (-1 - (x - y) * 0 * (y - z)) + (x - y) * (-1 - (z - x) * 0 * (y - z)) = (x - y) * (z - x) * 0 * (y - z) -/ ring

lemma pair_sum {G : ℕ → ℝ} {J : ℝ} (h0 : ∀ i, 0 ≤ G i) (h1 : ∀ i, G i ≤ J) :
    ∑ j ∈ range N, ∑ i ∈ range N, (G j - G i) / (j - i : ℕ) ^ 3 ≤ π ^ 2 / 6 * J := by
  calc _ = ∑ j ∈ range N, ∑ k ∈ range (j + 1), (G (k + (j - k)) - G (j - k)) / k ^ 3 := by
        refine sum_congr rfl fun j hj => ?_
        --> j : ℕ;  hj : j ∈ range N
        --> ⊢ ∑ i ∈ range N, (G j - G i) / ↑(j - i) ^ 3 = ∑ k ∈ range (j + 1), (G (k + (j - k)) - G (j - k)) / ↑k ^ 3
        rw [← sum_subset (s₁ := range (j + 1)) (by grind) fun i _ hi => by
          --> i : ℕ;  x✝ : i ∈ range N;  hi : i ∉ range (j + 1)  ⊢ (G j - G i) / ↑(j - i) ^ 3 = 0
          simp [show j - i = 0 by grind], ← sum_range_reflect]
        --> ⊢ ∑ j_1 ∈ range (j + 1), (G j - G (j + 1 - 1 - j_1)) / ↑(j - (j + 1 - 1 - j_1)) ^ 3 = …
        refine sum_congr rfl fun k hk => ?_
        --> k : ℕ;  hk : k ∈ range (j + 1)
        --> ⊢ (G j - G (j + 1 - 1 - k)) / ↑(j - (j + 1 - 1 - k)) ^ 3 = (G (k + (j - k)) - G (j - k)) / ↑k ^ 3
        congr 3 <;> grind
    _ ≤ ∑ k ∈ range N, 1 / (k : ℝ) ^ 2 * J := by
        rw [sum_range_diag_flip N fun k i => (G (k + i) - G i) / k ^ 3]
        --> ⊢ ∑ m ∈ range N, ∑ k ∈ range (N - m), (G (m + k) - G k) / ↑m ^ 3 ≤ ∑ k ∈ range N, 1 / ↑k ^ 2 * J
        refine sum_le_sum fun k _ => ?_
        --> k : ℕ;  x✝ : k ∈ range N  ⊢ ∑ k_1 ∈ range (N - k), (G (k + k_1) - G k_1) / ↑k ^ 3 ≤ 1 / ↑k ^ 2 * J
        have a := sum_range_add G k (N - k)
        --> a : ∑ x ∈ range (k + (N - k)), G x = ∑ x ∈ range k, G x + ∑ x ∈ range (N - k), G (k + x)
        have b := sum_range_add G (N - k) k
        --> b : ∑ x ∈ range (N - k + k), G x = ∑ x ∈ range (N - k), G x + ∑ x ∈ range k, G (N - k + x)
        have c := sum_le_card_nsmul (range k) _ _ fun i _ => h1 (N - k + i)
        --> c : ∑ i ∈ range k, G (N - k + i) ≤ #(range k) • J
        rw [add_comm] at b
        --> b : ∑ x ∈ range (k + (N - k)), G x = ∑ x ∈ range (N - k), G x + ∑ x ∈ range k, G (N - k + x)
        rw [card_range, nsmul_eq_mul] at c
        --> c : ∑ i ∈ range k, G (N - k + i) ≤ ↑k * J
        rw [← sum_div, sum_sub_distrib, show 1 / (k : ℝ) ^ 2 * J = k * J / k ^ 3 by field_simp]
        --> ⊢ (∑ x ∈ range (N - k), G (k + x) - ∑ x ∈ range (N - k), G x) / ↑k ^ 3 ≤ ↑k * J / ↑k ^ 3
        gcongr
        --> ⊢ ∑ x ∈ range (N - k), G (k + x) - ∑ x ∈ range (N - k), G x ≤ ↑k * J
        linarith [sum_nonneg (s := range k) fun i _ => h0 i]
    _ ≤ _ := sum_le_hasSum _ (fun k _ => by have := (h0 0).trans (h1 0); /-> k : ℕ;  x✝ : k ∉ range N;  this : 0 ≤ J  ⊢ 0 ≤ 1 / ↑k ^ 2 * J -/ positivity)
        (hasSum_zeta_two.mul_right J)

/-- The master field: the diagonal matrix of the quantiles of `ρ`. -/
lemma quantiles {ρ : ℝ → ℝ} (hc : Continuous ρ) (hs : HasCompactSupport ρ) (h0 : ∀ x, 0 ≤ ρ x)
    (h1 : ∫ x, ρ x = 1) : ∃ L R : ℝ, ∀ N > 0, ∃ y : Fin N → ℝ, StrictMono y ∧
    ∑ i, ∑ j, (y i - y j)⁻¹ ^ 2 ≤ N ^ 3 * (π ^ 2 / 3 * ∫ x, ρ x ^ 3) ∧
    ∀ θ ≤ 1, ∀ z : Fin N → ℝ, (∀ i, |z i - y i| ≤ θ) →
      ∑ i, vv (z i) ≤ N * (∫ x, vv x * ρ x) + L * (N * θ + 2 * R) := by
  obtain ⟨R, R0, hR⟩ := hs.exists_pos_le_norm
  --> R : ℝ;  R0 : 0 < R;  hR : ∀ (x : ℝ), R ≤ ‖x‖ → ρ x = 0
  obtain ⟨L, hL⟩ := ContDiffOn.exists_lipschitzOnWith (f := vv) (n := 1) (s := .Icc (-R - 1) (R + 1))
    (by unfold vv; fun_prop) (by simp) (convex_Icc _ _) isCompact_Icc
  --> L : NNReal;  hL : LipschitzOnWith L vv (Set.Icc (-R - 1) (R + 1))
  refine ⟨L, R, fun N hN => ?_⟩
  --> N : ℕ;  hN : N > 0
  --> ⊢ ∃ y, StrictMono y ∧ … ∧ ∀ θ ≤ 1, ∀ (z : Fin N → ℝ), (∀ (i : Fin N), |z i - y i| ≤ θ) → ∑ i, vv (z i) ≤ (↑N * ∫ (x : ℝ), vv x * ρ x) + ↑L * (↑N * θ + 2 * R)
  have N0 : (0 : ℝ) < N := by exact_mod_cast hN
  have all (f : ℝ → ℝ) (hf : ∀ x, ρ x = 0 → f x = 0) : ∫ x in -R..R, f x = ∫ x, f x :=
    intervalIntegral.integral_eq_integral_of_support_subset fun x hx =>
      Set.Ioo_subset_Ioc_self (abs_lt.1 (lt_of_not_ge fun h => hx (hf x (hR x h))))
  have ii {f : ℝ → ℝ} (hf : Continuous f) a b := hf.intervalIntegrable (μ := volume) a b
  --> ii : ∀ {f : ℝ → ℝ}, Continuous f → ∀ (a b : ℝ), IntervalIntegrable f volume a b
  have tot := (all ρ fun _ => id).trans h1
  --> tot : ∫ (x : ℝ) in -R..R, ρ x = 1
  have ex (i : ℕ) : ∃ y ∈ Set.Icc (-R) R, (i ≤ N → ∫ x in -R..y, ρ x = i / N) ∧
      (i = 0 → y = -R) ∧ (i = N → y = R) := by
    rcases i.eq_zero_or_pos with rfl | i0
    --> ⊢ ∃ y ∈ Set.Icc (-R) R, (0 ≤ N → ∫ (x : ℝ) in -R..y, ρ x = ↑0 / ↑N) ∧ (0 = 0 → y = -R) ∧ (0 = N → y = R)
    · exact ⟨-R, by simp [R0.le, hN.ne]⟩
    --> i0 : i > 0
    rcases le_or_gt N i with h | h
    --> h : N ≤ i
    · exact ⟨R, by simp [R0.le], fun k => by rw [tot, k.antisymm h, div_self N0.ne'], by simp [i0.ne']⟩
    --> h : i < N
    obtain ⟨y, a, b⟩ := intermediate_value_Icc (neg_le_self R0.le)
      (intervalIntegral.continuous_primitive (ii hc) (-R)).continuousOn (a := -R)
      (show (i / N : ℝ) ∈ _ from ⟨by simp; positivity, by simp [tot, div_le_one N0, h.le]⟩)
    --> y : ℝ;  a : y ∈ Set.Icc (-R) R;  b : (fun b => ∫ (x : ℝ) in -R..b, ρ x) y = ↑i / ↑N
    exact ⟨y, a, fun _ => b, by simp [i0.ne', h.ne]⟩
  choose y yR yF y0 yN using ex
  --> y : ℕ → ℝ;  yR : ∀ (i : ℕ), y i ∈ Set.Icc (-R) R;  yF : ∀ i ≤ N, ∫ (x : ℝ) in -R..y i, ρ x = ↑i / ↑N
  --> y0 : ∀ (i : ℕ), i = 0 → y i = -R;  yN : ∀ (i : ℕ), i = N → y i = R
  have mass {i j} (hi : i < j) (hj : j ≤ N) : ∫ x in y i..y j, ρ x = (j - i : ℕ) / N := by
    rw [← intervalIntegral.integral_interval_sub_left (ii hc (-R) _) (ii hc _ _), yF j hj,
      yF i (by omega), Nat.cast_sub hi.le, sub_div]
  have mono {i j} (hi : i < j) (hj : j ≤ N) : y i < y j := lt_of_not_ge fun h => by
    --> i j : ℕ;  hi : i < j;  hj : j ≤ N;  h : y j ≤ y i  ⊢ False
    have := intervalIntegral.integral_nonneg_of_forall (μ := volume) h h0
    --> this : 0 ≤ ∫ (u : ℝ) in y j..y i, ρ u
    rw [intervalIntegral.integral_symm, mass hi hj, neg_nonneg] at this
    --> this : ↑(j - i) / ↑N ≤ 0
    exact this.not_gt (by have := Nat.sub_pos_of_lt hi; /-> this : 0 < j - i  ⊢ 0 < ↑(j - i) / ↑N -/ positivity)
  refine ⟨fun i => y i, fun i j h => mono h j.2.le, ?_, fun θ hθ z hz => ?_⟩
  --> ⊢ ∑ i, ∑ j, ((fun i => y ↑i) i - (fun i => y ↑i) j)⁻¹ ^ 2 ≤ ↑N ^ 3 * (π ^ 2 / 3 * ∫ (x : ℝ), ρ x ^ 3)
  · let G i := ∫ x in -R..y i, ρ x ^ 3
    have c3 : Continuous fun x => ρ x ^ 3 := by fun_prop
    let d (j i : ℕ) := (G j - G i) / (j - i : ℕ) ^ 3
    have holder {i j} (hi : i < j) (hj : j ≤ N) : (y j - y i)⁻¹ ^ 2 ≤ N ^ 3 * d j i := by
      have g := sub_pos.2 (mono hi hj)
      --> g : 0 < y j - y i
      have k := Nat.sub_pos_of_lt hi
      --> k : 0 < j - i
      let c : ℝ := (j - i : ℕ) / N / (y j - y i)
      have := intervalIntegral.integral_mono (f := fun x => 3 * c ^ 2 * ρ x - 2 * c ^ 3)
        (mono hi hj).le (ii (by fun_prop) _ _) (ii c3 _ _) fun x => by
          --> x : ℝ  ⊢ (fun x => 3 * c ^ 2 * ρ x - 2 * c ^ 3) x ≤ ρ x ^ 3
          have := h0 x
          --> this : 0 ≤ ρ x
          simp only; /-> ⊢ 3 * c ^ 2 * ρ x - 2 * c ^ 3 ≤ ρ x ^ 3 -/ linarith [show 0 ≤ (ρ x - c) ^ 2 * (ρ x + 2 * c) by positivity]
      --> this : ∫ (u : ℝ) in y i..y j, 3 * c ^ 2 * ρ u - 2 * c ^ 3 ≤ ∫ (u : ℝ) in y i..y j, ρ u ^ 3
      rw [intervalIntegral.integral_sub (ii (by fun_prop) _ _) (by simp),
        intervalIntegral.integral_const_mul, mass hi hj, intervalIntegral.integral_const] at this
      --> this : 3 * c ^ 2 * (↑(j - i) / ↑N) - (y j - y i) • (2 * c ^ 3) ≤ ∫ (u : ℝ) in y i..y j, ρ u ^ 3
      simp only [d, G, intervalIntegral.integral_interval_sub_left (ii c3 _ _) (ii c3 _ _)]
      --> ⊢ (y j - y i)⁻¹ ^ 2 ≤ ↑N ^ 3 * ((∫ (x : ℝ) in y i..y j, ρ x ^ 3) / ↑(j - i) ^ 3)
      grw [← this]
      --> ⊢ (y j - y i)⁻¹ ^ 2 ≤ ↑N ^ 3 * ((3 * c ^ 2 * (↑(j - i) / ↑N) - (y j - y i) • (2 * c ^ 3)) / ↑(j - i) ^ 3)
      simp only [c, smul_eq_mul]; apply le_of_eq; field_simp; /-> ⊢ 1 = 3 - 2 -/ ring
    have P := pair_sum (N := N) (G := G) (J := ∫ x in -R..R, ρ x ^ 3)
      (fun i => intervalIntegral.integral_nonneg_of_forall (yR i).1 fun x => pow_nonneg (h0 x) 3)
      fun i => intervalIntegral.integral_mono_interval le_rfl (yR i).1 (yR i).2
        (.of_forall fun x => pow_nonneg (h0 x) 3) (ii c3 _ _)
    --> P : ∑ j ∈ range N, ∑ i ∈ range N, (G j - G i) / ↑(j - i) ^ 3 ≤ π ^ 2 / 6 * ∫ (x : ℝ) in -R..R, ρ x ^ 3
    rw [all _ (by simp +contextual)] at P
    --> P : ∑ j ∈ range N, ∑ i ∈ range N, (G j - G i) / ↑(j - i) ^ 3 ≤ π ^ 2 / 6 * ∫ (x : ℝ), ρ x ^ 3
    simp only [sum_range] at P
    --> P : ∑ i, ∑ i_1, (G ↑i - G ↑i_1) / ↑(↑i - ↑i_1) ^ 3 ≤ π ^ 2 / 6 * ∫ (x : ℝ), ρ x ^ 3
    calc _ ≤ ∑ j : Fin N, ∑ i : Fin N, (N ^ 3 * d j i + N ^ 3 * d i j) := by
          refine sum_le_sum fun j _ => sum_le_sum fun i _ => ?_
          --> j : Fin N;  x✝¹ : j ∈ univ;  i : Fin N;  x✝ : i ∈ univ
          --> ⊢ ((fun i => y ↑i) j - (fun i => y ↑i) i)⁻¹ ^ 2 ≤ ↑N ^ 3 * d ↑j ↑i + ↑N ^ 3 * d ↑i ↑j
          rcases lt_trichotomy i.1 j with h | h | h
          --> h : ↑i < ↑j
          · simpa [d, Nat.sub_eq_zero_of_le h.le] using holder h j.2.le
          --> h : ↑i = ↑j
          · simp [h, d]
          --> h : ↑j < ↑i
          · simpa [d, Nat.sub_eq_zero_of_le h.le, sub_sq_comm] using holder h i.2.le
      _ ≤ _ := by
          simp only [sum_add_distrib, ← mul_sum, ← mul_add]
          --> ⊢ ↑N ^ 3 * (∑ x, ∑ x_1, d ↑x ↑x_1 + ∑ x, ∑ x_1, d ↑x_1 ↑x) ≤ ↑N ^ 3 * (π ^ 2 / 3 * ∫ (x : ℝ), ρ x ^ 3)
          rw [sum_comm (f := fun j i : Fin N => d i j)]
          --> ⊢ ↑N ^ 3 * (∑ x, ∑ x_1, d ↑x ↑x_1 + ∑ y, ∑ x, d ↑y ↑x) ≤ ↑N ^ 3 * (π ^ 2 / 3 * ∫ (x : ℝ), ρ x ^ 3)
          gcongr; /-> ⊢ ∑ x, ∑ x_1, d ↑x ↑x_1 + ∑ y, ∑ x, d ↑y ↑x ≤ π ^ 2 / 3 * ∫ (x : ℝ), ρ x ^ 3 -/ linarith
  --> θ : ℝ;  hθ : θ ≤ 1;  z : Fin N → ℝ;  hz : ∀ (i : Fin N), |z i - (fun i => y ↑i) i| ≤ θ
  have cv : Continuous fun x => vv x * ρ x := by fun_prop
  have one (i : Fin N) : vv (z i) ≤
      N * (∫ x in y i..y (i + 1), vv x * ρ x) + L * (θ + (y (i + 1) - y i)) := by
    have := intervalIntegral.integral_mono_on
      (f := fun x => (vv (z i) - L * (θ + (y (i + 1) - y i))) * ρ x)
      (mono i.1.lt_add_one i.2).le (ii (by fun_prop) _ _) (ii cv _ _) fun x ⟨x1, x2⟩ => by
        --> x : ℝ;  x✝ : x ∈ Set.Icc (y ↑i) (y (↑i + 1));  x1 : y ↑i ≤ x;  x2 : x ≤ y (↑i + 1)
        --> ⊢ (vv (z i) - ↑L * (θ + (y (↑i + 1) - y ↑i))) * ρ x ≤ vv x * ρ x
        obtain ⟨z1, z2⟩ := abs_le.1 (hz i)
        --> z1 : -θ ≤ z i - (fun i => y ↑i) i;  z2 : z i - (fun i => y ↑i) i ≤ θ
        have a := (yR i).1
        --> a : -R ≤ y ↑i
        have b := (yR (i + 1)).2
        --> b : y (↑i + 1) ≤ R
        have := hL.dist_le_mul (z i) ⟨by linarith, by linarith⟩ x ⟨by linarith, by linarith⟩
        --> this : dist (vv (z i)) (vv x) ≤ ↑L * dist (z i) x
        grw [show dist (z i) x ≤ θ + (y (i + 1) - y i) from abs_le.2 ⟨by linarith, by linarith⟩] at this
        --> this : dist (vv (z i)) (vv x) ≤ ↑L * (θ + (y (↑i + 1) - y ↑i))
        exact mul_le_mul_of_nonneg_right (by linarith [(abs_le.1 this).2]) (h0 x)
    --> this : ∫ (u : ℝ) in y ↑i..y (↑i + 1), (vv (z i) - ↑L * (θ + (y (↑i + 1) - y ↑i))) * ρ u ≤ ∫ (u : ℝ) in y ↑i..y (↑i + 1), vv u * ρ u
    rw [intervalIntegral.integral_const_mul, mass i.1.lt_add_one i.2, Nat.add_sub_cancel_left] at this
    --> this : (vv (z i) - ↑L * (θ + (y (↑i + 1) - y ↑i))) * (↑1 / ↑N) ≤ ∫ (u : ℝ) in y ↑i..y (↑i + 1), vv u * ρ u
    grw [← this]; apply le_of_eq; field_simp; push_cast; /-> ⊢ vv (z i) = (vv (z i) - ↑L * (θ + (y (↑i + 1) - y ↑i))) * 1 + ↑L * (θ + (y (↑i + 1) - y ↑i)) -/ ring
  refine (sum_le_sum fun i _ => one i).trans ?_
  --> ⊢ ∑ i, ((↑N * ∫ (x : ℝ) in y ↑i..y (↑i + 1), vv x * ρ x) + ↑L * (θ + (y (↑i + 1) - y ↑i))) ≤ …
  rw [← sum_range fun i => N * (∫ x in y i..y (i + 1), vv x * ρ x) + L * (θ + (y (i + 1) - y i))]
  --> ⊢ ∑ i ∈ range N, ((↑N * ∫ (x : ℝ) in y i..y (i + 1), vv x * ρ x) + ↑L * (θ + (y (i + 1) - y i))) ≤ …
  simp only [sum_add_distrib, ← mul_sum, sum_range_sub, y0, yN N, sum_const, card_range, nsmul_eq_mul,
    intervalIntegral.sum_integral_adjacent_intervals fun _ _ => ii cv _ _]
  --> ⊢ (↑N * ∫ (x : ℝ) in -R..R, vv x * ρ x) + ↑L * (↑N * θ + (R - -R)) ≤ …
  rw [all _ (by simp +contextual)]; /-> ⊢ (↑N * ∫ (x : ℝ), vv x * ρ x) + ↑L * (↑N * θ + (R - -R)) ≤ (↑N * ∫ (x : ℝ), vv x * ρ x) + ↑L * (↑N * θ + 2 * R) -/ linarith

theorem upper {ρ : ℝ → ℝ} (hc : Continuous ρ) (hs : HasCompactSupport ρ) (h0 : ∀ x, 0 ≤ ρ x)
    (h1 : ∫ x, ρ x = 1) (H : Claim B) : B ≤ π ^ 2 / 6 * (∫ x, ρ x ^ 3) + ∫ x, vv x * ρ x := by
  obtain ⟨L, R, q⟩ := quantiles hc hs h0 h1
  --> L R : ℝ
  --> q : ∀ N > 0, ∃ y, StrictMono y ∧ ∑ i, ∑ j, (y i - y j)⁻¹ ^ 2 ≤ ↑N ^ 3 * (π ^ 2 / 3 * ∫ (x : ℝ), ρ x ^ 3) ∧ ∀ θ ≤ 1, ∀ (z : Fin N → ℝ), (∀ (i : Fin N), |z i - y i| ≤ θ) → ∑ i, vv (z i) ≤ (↑N * ∫ (x : ℝ), vv x * ρ x) + L * (↑N * θ + 2 * R)
  generalize ∫ x, ρ x ^ 3 = J, ∫ x, vv x * ρ x = V at *
  --> J V : ℝ
  --> q : ∀ N > 0, ∃ y, StrictMono y ∧ ∑ i, ∑ j, (y i - y j)⁻¹ ^ 2 ≤ ↑N ^ 3 * (π ^ 2 / 3 * J) ∧ ∀ θ ≤ 1, ∀ (z : Fin N → ℝ), (∀ (i : Fin N), |z i - y i| ≤ θ) → ∑ i, vv (z i) ≤ ↑N * V + L * (↑N * θ + 2 * R)
  --> ⊢ B ≤ π ^ 2 / 6 * J + V
  let f (δ w : ℝ) := (1 + δ) * (π ^ 2 / 6 * J) + V + L * δ +
    w * ((1 + δ⁻¹) / δ ^ 2 * ((1 + 6 * w) * (1 + 8 * w) / 6) + 2 * L * R)
  suffices ∀ δ ∈ Set.Ioc 0 1, B ≤ f δ 0 by
    --> this : ∀ δ ∈ Set.Ioc 0 1, B ≤ f δ 0
    have c : Continuous (f · 0) := by simp only [f, zero_mul]; /-> ⊢ Continuous fun x => (1 + x) * (π ^ 2 / 6 * J) + V + L * x + 0 -/ fun_prop
    simpa [f] using ge_of_tendsto (c.continuousWithinAt (s := .Ioi 0) (x := 0))
      (eventually_of_mem (Ioc_mem_nhdsGT one_pos) this)
  intro δ ⟨δ0, δ1⟩
  --> δ : ℝ;  δ0 : 0 < δ;  δ1 : δ ≤ 1
  refine ge_of_tendsto ((Continuous.tendsto (by fun_prop) 0).comp tendsto_inv_atTop_nhds_zero_nat) ?_
  --> ⊢ ∀ᶠ (c : ℕ) in atTop, B ≤ (f δ ∘ fun n => (↑n)⁻¹) c
  filter_upwards [H, eventually_gt_atTop 0] with N H hN
  --> N : ℕ
  --> H : ∀ (ψ : Coordinates N → ℝ), ContDiff ℝ (↑⊤) ψ → HasCompactSupport ψ → B * ↑N ^ 2 * ∫ (x : Coordinates N), ψ x ^ 2 ≤ ∫ (x : Coordinates N), kinetic ψ x + potential x * ψ x ^ 2
  --> hN : 0 < N  ⊢ B ≤ (f δ ∘ fun n => (↑n)⁻¹) N
  obtain ⟨y, hy, k, p⟩ := q N hN
  --> y : Fin N → ℝ;  hy : StrictMono y;  k : ∑ i, ∑ j, (y i - y j)⁻¹ ^ 2 ≤ ↑N ^ 3 * (π ^ 2 / 3 * J)
  --> p : ∀ θ ≤ 1, ∀ (z : Fin N → ℝ), (∀ (i : Fin N), |z i - y i| ≤ θ) → ∑ i, vv (z i) ≤ ↑N * V + L * (↑N * θ + 2 * R)
  have N0 : (0 : ℝ) < N := by exact_mod_cast hN
  have r0 := sqrt_pos.2 N0
  --> r0 : 0 < √↑N
  have hγ := hy.const_mul r0
  --> hγ : StrictMono fun x => √↑N * y x
  have := variational (Q := (δ * √N) ^ 2) H hγ (by positivity) δ0 fun x hx =>
    (potential_eq hN x).trans_le (mul_le_mul_of_nonneg_left (p δ δ1 _ fun i => by
      --> x : Coordinates N;  hx : ∀ (i : Fin N), (ev x i - √↑N * y i) ^ 2 ≤ (δ * √↑N) ^ 2;  i : Fin N
      --> ⊢ |ev x i / √↑N - y i| ≤ δ
      rw [div_sub' r0.ne', abs_div, abs_of_pos r0, div_le_iff₀ r0]
      --> ⊢ |ev x i - √↑N * y i| ≤ δ * √↑N
      exact abs_le_of_sq_le_sq (hx i) (by positivity)) N0.le)
  --> this : B * ↑N ^ 2 ≤ ((1 + δ) / 2 * (curv fun x => √↑N * y x) ⬝ᵥ curv fun x => √↑N * y x) + (1 + δ⁻¹) / (δ * √↑N) ^ 2 * ((↑N + 6) * (↑N + 8) / 6) + ↑N * (↑N * V + L * (↑N * δ + 2 * R))
  simp only [curv_sq hγ, ← mul_sub, mul_inv, mul_pow, ← mul_sum, inv_pow √N, sq_sqrt N0.le] at this
  --> this : B * ↑N ^ 2 ≤ (1 + δ) / 2 * ((↑N)⁻¹ * ∑ i, ∑ i_1, (y i - y i_1)⁻¹ ^ 2) + (1 + δ⁻¹) / (δ ^ 2 * ↑N) * ((↑N + 6) * (↑N + 8) / 6) + …
  grw [k] at this
  --> this : B * ↑N ^ 2 ≤ (1 + δ) / 2 * ((↑N)⁻¹ * (↑N ^ 3 * (π ^ 2 / 3 * J))) + … + …
  refine le_of_mul_le_mul_right (this.trans_eq ?_) (pow_pos N0 2)
  --> ⊢ (1 + δ) / 2 * ((↑N)⁻¹ * (↑N ^ 3 * (π ^ 2 / 3 * J))) + (1 + δ⁻¹) / (δ ^ 2 * ↑N) * ((↑N + 6) * (↑N + 8) / 6) + ↑N * (↑N * V + L * (↑N * δ + 2 * R)) = (f δ ∘ fun n => (↑n)⁻¹) N * ↑N ^ 2
  simp only [f, Function.comp]; field_simp; /-> ⊢ δ ^ 3 * (1 + δ) * ↑N ^ 3 * π ^ 2 * J * 6 + 2 * 3 * (δ + 1) * (↑N + 6) * (↑N + 8) + δ ^ 3 * 2 * ↑N ^ 2 * 3 * 6 * (↑N * V + L * (δ * ↑N + 2 * R)) = 2 * 3 * (δ ^ 3 * ↑N ^ 3 * ((1 + δ) * π ^ 2 * J + 6 * V + δ * 6 * L) + ((δ + 1) * (↑N + 6) * (↑N + 8) + δ ^ 3 * 2 * ↑N ^ 2 * 6 * L * R)) -/ ring

end Boot
end

/-! ## The bounds as complete elliptic integrals, and Landen's transformation -/
noncomputable section
namespace Boot
open Real
variable {α β a b : ℝ}

def del (α β θ : ℝ) : ℝ := √(β + (α - β) * cos θ ^ 2)

def mean (f : ℝ → ℝ) (α β : ℝ) : ℝ := 2 / π * ∫ θ in 0..π / 2, f (del α β θ)

def eK := mean (·⁻¹)

def eE := mean id

@[fun_prop] lemma del_cont : Continuous (del α β) := by unfold del; /-> ⊢ Continuous fun θ => √(β + (α - β) * cos θ ^ 2) -/ fun_prop

lemma del_pos (hα : 0 < α) (hβ : 0 < β) (θ : ℝ) : 0 < del α β θ :=
  sqrt_pos.2 (by rcases le_total α β with h | h <;> nlinarith [cos_sq_le_one θ, sq_nonneg (cos θ)])

lemma del_sq (hα : 0 < α) (hβ : 0 < β) (θ : ℝ) : del α β θ ^ 2 = β + (α - β) * cos θ ^ 2 :=
  sq_sqrt (sqrt_pos.1 (del_pos hα hβ θ)).le

lemma del_deriv (hα : 0 < α) (hβ : 0 < β) (θ : ℝ) :
    HasDerivAt (del α β) (-((α - β) * sin θ * cos θ) / del α β θ) θ :=
  (((((hasDerivAt_cos θ).fun_pow 2).const_mul _).const_add β).sqrt
    (sqrt_pos.1 (del_pos hα hβ θ)).ne').congr_deriv (by unfold del; push_cast; /-> ⊢ (α - β) * (2 * cos θ ^ 1 * -sin θ) / (2 * √(β + (α - β) * cos θ ^ 2)) = -((α - β) * sin θ * cos θ) / √(β + (α - β) * cos θ ^ 2) -/ ring)

lemma reduce (hα : 0 < α) (hβ : 0 < β) (f : ℝ → ℝ) (A B p q r s : ℝ) (h : ∀ x > 0, f x =
    A / x + B * x + (2 * x ^ 2 - α - β) * (p / x + q * x + r * x ^ 3 + s * x ^ 5) -
    (α - x ^ 2) * (x ^ 2 - β) * (q - p / x ^ 2 + 3 * r * x ^ 2 + 5 * s * x ^ 4) / x) :
    mean f α β = A * eK α β + B * eE α β := by
  have P := del_pos hα hβ
  --> P : ∀ (θ : ℝ), 0 < del α β θ
  have ne θ := (P θ).ne'
  --> ne : ∀ (θ : ℝ), del α β θ ≠ 0
  have ii {f : ℝ → ℝ} (hf : Continuous f) := hf.intervalIntegrable (μ := volume) 0 (π / 2)
  --> ii : ∀ {f : ℝ → ℝ}, Continuous f → IntervalIntegrable f volume 0 (π / 2)
  have c : Continuous fun θ => f (del α β θ) := by
    simp only [h _ (P _)]; /-> ⊢ Continuous fun θ => A / del α β θ + B * del α β θ + (2 * del α β θ ^ 2 - α - β) * (p / del α β θ + q * del α β θ + r * del α β θ ^ 3 + s * del α β θ ^ 5) - (α - del α β θ ^ 2) * (del α β θ ^ 2 - β) * (q - p / del α β θ ^ 2 + 3 * r * del α β θ ^ 2 + 5 * s * del α β θ ^ 4) / del α β θ -/ fun_prop (disch := simp [ne])
  have c1 : Continuous fun θ => A * (del α β θ)⁻¹ := by fun_prop (disch := simp [ne])
  have c2 : Continuous fun θ => B * del α β θ := by fun_prop
  have := intervalIntegral.integral_eq_sub_of_hasDerivAt (fun θ _ =>
    have d := del_deriv hα hβ θ
    ((((hasDerivAt_sin θ).const_mul (α - β)).fun_mul (hasDerivAt_cos θ)).fun_mul
      (((((d.fun_inv (ne θ)).const_mul p).fun_add (d.const_mul q)).fun_add
      ((d.fun_pow 3).const_mul r)).fun_add ((d.fun_pow 5).const_mul s))).congr_deriv (by
        --> θ : ℝ;  x✝ : θ ∈ Set.uIcc 0 (π / 2)
        --> d : HasDerivAt (del α β) (-((α - β) * sin θ * cos θ) / del α β θ) θ  ⊢ (long)
        have e := del_sq hα hβ θ
        --> e : del α β θ ^ 2 = β + (α - β) * cos θ ^ 2  ⊢ (long)
        have e1 : 2 * del α β θ ^ 2 - α - β = (α - β) * (cos θ ^ 2 - sin θ ^ 2) := by
          rw [e, sin_sq]; /-> ⊢ 2 * (β + (α - β) * cos θ ^ 2) - α - β = (α - β) * (cos θ ^ 2 - (1 - cos θ ^ 2)) -/ ring
        have e2 : (α - del α β θ ^ 2) * (del α β θ ^ 2 - β) = ((α - β) * cos θ) ^ 2 * sin θ ^ 2 := by
          rw [e, sin_sq]; /-> ⊢ (α - (β + (α - β) * cos θ ^ 2)) * (β + (α - β) * cos θ ^ 2 - β) = ((α - β) * cos θ) ^ 2 * (1 - cos θ ^ 2) -/ ring
        rw [h _ (P θ), e1, e2]; push_cast; ring)) (ii (c.fun_sub (c1.fun_add c2)))
  --> this : ∫ (y : ℝ) in 0..π / 2, f (del α β y) - (A * (del α β y)⁻¹ + B * del α β y) = (α - β) * sin (π / 2) * cos (π / 2) * (p * (del α β (π / 2))⁻¹ + q * del α β (π / 2) + r * del α β (π / 2) ^ 3 + s * del α β (π / 2) ^ 5) - (α - β) * sin 0 * cos 0 * (p * (del α β 0)⁻¹ + q * del α β 0 + r * del α β 0 ^ 3 + s * del α β 0 ^ 5)
  rw [intervalIntegral.integral_sub (ii c) (ii (c1.fun_add c2)),
    intervalIntegral.integral_add (ii c1) (ii c2)] at this
  --> this : (∫ (x : ℝ) in 0..π / 2, f (del α β x)) - ((∫ (x : ℝ) in 0..π / 2, A * (del α β x)⁻¹) + ∫ (x : ℝ) in 0..π / 2, B * del α β x) = …
  simp [sub_eq_zero] at this
  --> this : ∫ (x : ℝ) in 0..π / 2, f (del α β x) = (A * ∫ (x : ℝ) in 0..π / 2, (del α β x)⁻¹) + B * ∫ (x : ℝ) in 0..π / 2, del α β x
  simp only [eK, eE, mean, this, id]; /-> ⊢ 2 / π * ((A * ∫ (x : ℝ) in 0..π / 2, (del α β x)⁻¹) + B * ∫ (x : ℝ) in 0..π / 2, del α β x) = A * (2 / π * ∫ (x : ℝ) in 0..π / 2, (del α β x)⁻¹) + B * (2 / π * ∫ (x : ℝ) in 0..π / 2, del α β x) -/ ring

lemma mean_full (f : ℝ → ℝ) (c : Continuous fun θ => f (del α β θ)) :
    ∫ θ in 0..π, f (del α β θ) = π * mean f α β := by
  have := intervalIntegral.integral_comp_sub_left (a := 0) (b := π / 2) (fun θ => f (del α β θ)) π
  --> this : ∫ (x : ℝ) in 0..π / 2, f (del α β (π - x)) = ∫ (x : ℝ) in π - π / 2..π - 0, f (del α β x)
  rw [sub_half, sub_zero] at this
  --> this : ∫ (x : ℝ) in 0..π / 2, f (del α β (π - x)) = ∫ (x : ℝ) in π / 2..π, f (del α β x)
  rw [← intervalIntegral.integral_add_adjacent_intervals (c.intervalIntegrable 0 (π / 2))
    (c.intervalIntegrable _ π), ← this]
  --> ⊢ (∫ (x : ℝ) in 0..π / 2, f (del α β x)) + ∫ (x : ℝ) in 0..π / 2, f (del α β (π - x)) = π * mean f α β
  simp only [mean, del, cos_pi_sub, neg_sq]; field_simp; /-> ⊢ (∫ (x : ℝ) in 0..π / 2, f √(β + (α - β) * cos x ^ 2)) * (1 + 1) = 2 * ∫ (x : ℝ) in 0..π / 2, f √(β + (α - β) * cos x ^ 2) -/ ring

lemma landen_sub (ha : 0 < a) (hb : 0 < b) (f : ℝ → ℝ)
    (c : Continuous fun θ => f (del (((a + b) / 2) ^ 2) (a * b) θ)) :
    mean f (((a + b) / 2) ^ 2) (a * b) =
      mean (fun x => f ((x + a * b / x) / 2) * (1 + a * b / x ^ 2)) (a ^ 2) (b ^ 2) / 2 := by
  have a2 := pow_pos ha 2
  --> a2 : 0 < a ^ 2
  have b2 := pow_pos hb 2
  --> b2 : 0 < b ^ 2
  have P := del_pos a2 b2
  --> P : ∀ (θ : ℝ), 0 < del (a ^ 2) (b ^ 2) θ
  have ne θ := (P θ).ne'
  --> ne : ∀ (θ : ℝ), del (a ^ 2) (b ^ 2) θ ≠ 0
  let C θ := ((a + b) * cos θ ^ 2 - b) / del (a ^ 2) (b ^ 2) θ
  have hC θ : 1 - C θ ^ 2 = ((a + b) * sin θ * cos θ / del (a ^ 2) (b ^ 2) θ) ^ 2 := by
    have := P θ
    --> this : 0 < del (a ^ 2) (b ^ 2) θ
    simp only [C]; field_simp; rw [del_sq a2 b2, sin_sq]; /-> ⊢ b ^ 2 + (a ^ 2 - b ^ 2) * cos θ ^ 2 - ((a + b) * cos θ ^ 2 - b) ^ 2 = (a + b) ^ 2 * cos θ ^ 2 * (1 - cos θ ^ 2) -/ ring
  have := intervalIntegral.integral_comp_mul_deriv'' (a := 0) (b := π / 2)
    (f := fun θ => arccos (C θ)) (f' := fun θ => 1 + a * b / del (a ^ 2) (b ^ 2) θ ^ 2)
    (Continuous.continuousOn (by fun_prop (disch := simp [ne]))) (fun θ hθ => by
      --> θ : ℝ;  hθ : θ ∈ Set.Ioo (min 0 (π / 2)) (max 0 (π / 2))
      --> ⊢ HasDerivWithinAt (fun θ => arccos (C θ)) (1 + a * b / del (a ^ 2) (b ^ 2) θ ^ 2) (Set.Ioi θ) θ
      rw [min_eq_left pi_div_two_pos.le, max_eq_right pi_div_two_pos.le] at hθ
      --> hθ : θ ∈ Set.Ioo 0 (π / 2)
      have := P θ
      --> this : 0 < del (a ^ 2) (b ^ 2) θ
      have := sin_pos_of_pos_of_lt_pi hθ.1 (by linarith [hθ.2, pi_pos])
      --> this : 0 < sin θ
      have := cos_pos_of_mem_Ioo ⟨by linarith [hθ.1, pi_pos], hθ.2⟩
      --> this : 0 < cos θ
      have h : 0 < 1 - C θ ^ 2 := by rw [hC]; /-> ⊢ 0 < ((a + b) * sin θ * cos θ / del (a ^ 2) (b ^ 2) θ) ^ 2 -/ positivity
      refine (((hasDerivAt_arccos (x := C θ) (fun e => by simp [e] at h) fun e => by
        --> e : C θ = 1  ⊢ False
        simp [e] at h).comp θ (((((hasDerivAt_cos θ).fun_pow 2).const_mul _).sub_const b).fun_div
        (del_deriv a2 b2 θ) (ne θ))).congr_deriv ?_).hasDerivWithinAt
      --> ⊢ -(1 / √(1 - C θ ^ 2)) * (((a + b) * (↑2 * cos θ ^ (2 - 1) * -sin θ) * del (a ^ 2) (b ^ 2) θ - ((a + b) * cos θ ^ 2 - b) * (-((a ^ 2 - b ^ 2) * sin θ * cos θ) / del (a ^ 2) (b ^ 2) θ)) / del (a ^ 2) (b ^ 2) θ ^ 2) = 1 + a * b / del (a ^ 2) (b ^ 2) θ ^ 2
      rw [hC, sqrt_sq (by positivity)]
      --> ⊢ -(1 / ((a + b) * sin θ * cos θ / del (a ^ 2) (b ^ 2) θ)) * … = …
      push_cast; field_simp; rw [del_sq a2 b2]; /-> ⊢ -(-((a + b) * (b ^ 2 + (a ^ 2 - b ^ 2) * cos θ ^ 2) * 2) - -(((a + b) * cos θ ^ 2 - b) * (a ^ 2 - b ^ 2))) = (a + b) * (b ^ 2 + (a ^ 2 - b ^ 2) * cos θ ^ 2 + a * b) -/ ring)
    (Continuous.continuousOn (by fun_prop (disch := simp [ne]))) c.continuousOn
  --> this : ∫ (x : ℝ) in 0..π / 2, ((fun θ => f (del (((a + b) / 2) ^ 2) (a * b) θ)) ∘ fun θ => arccos (C θ)) x * (1 + a * b / del (a ^ 2) (b ^ 2) x ^ 2) = ∫ (u : ℝ) in arccos (C 0)..arccos (C (π / 2)), f (del (((a + b) / 2) ^ 2) (a * b) u)
  have e θ : del (((a + b) / 2) ^ 2) (a * b) (arccos (C θ)) =
      (del (a ^ 2) (b ^ 2) θ + a * b / del (a ^ 2) (b ^ 2) θ) / 2 := by
    have := P θ
    --> this : 0 < del (a ^ 2) (b ^ 2) θ
    obtain ⟨h1, h2⟩ := abs_le.1 ((sq_le_one_iff_abs_le_one _).1 (sub_nonneg.1 (hC θ ▸ sq_nonneg _)))
    --> h1 : -1 ≤ C θ;  h2 : C θ ≤ 1
    rw [del, cos_arccos h1 h2, sqrt_eq_iff_mul_self_eq_of_pos (by positivity)]
    --> ⊢ … * ((del (a ^ 2) (b ^ 2) θ + a * b / del (a ^ 2) (b ^ 2) θ) / 2) = a * b + (((a + b) / 2) ^ 2 - a * b) * C θ ^ 2
    simp only [C]; field_simp; rw [del_sq a2 b2]; /-> ⊢ (b ^ 2 + (a ^ 2 - b ^ 2) * cos θ ^ 2 + a * b) ^ 2 = a * b * (b ^ 2 + (a ^ 2 - b ^ 2) * cos θ ^ 2) * 2 ^ 2 + ((a + b) ^ 2 - a * b * 2 ^ 2) * ((a + b) * cos θ ^ 2 - b) ^ 2 -/ ring
  simp only [Function.comp, e] at this
  --> this : ∫ (x : ℝ) in 0..π / 2, f ((del (a ^ 2) (b ^ 2) x + a * b / del (a ^ 2) (b ^ 2) x) / 2) * … = …
  rw [show C 0 = 1 by simp [C, del, ha.le, ha.ne'], show C (π / 2) = -1 by
    simp [C, del, hb.le, hb.ne'], arccos_one, arccos_neg_one, mean_full f c] at this
  --> this : … = π * mean f (((a + b) / 2) ^ 2) (a * b)
  conv_rhs => rw [mean, this]
  --> ⊢ mean f (((a + b) / 2) ^ 2) (a * b) = 2 / π * (π * mean f (((a + b) / 2) ^ 2) (a * b)) / 2
  field_simp

lemma landen (hα : 0 < α) (hβ : 0 < β) :
    eK α β = eK ((α + β + 2 * √(α * β)) / 4) √(α * β) ∧
    eE α β = 2 * eE ((α + β + 2 * √(α * β)) / 4) √(α * β) - √(α * β) * eK α β := by
  obtain ⟨a, ha, rfl⟩ : ∃ a > 0, a ^ 2 = α := ⟨_, sqrt_pos.2 hα, sq_sqrt hα.le⟩
  --> ⊢ eK (a ^ 2) β = eK ((a ^ 2 + β + 2 * √(a ^ 2 * β)) / 4) √(a ^ 2 * β) ∧ eE (a ^ 2) β = 2 * eE ((a ^ 2 + β + 2 * √(a ^ 2 * β)) / 4) √(a ^ 2 * β) - √(a ^ 2 * β) * eK (a ^ 2) β
  obtain ⟨b, hb, rfl⟩ : ∃ b > 0, b ^ 2 = β := ⟨_, sqrt_pos.2 hβ, sq_sqrt hβ.le⟩
  --> ⊢ eK (a ^ 2) (b ^ 2) = eK ((a ^ 2 + b ^ 2 + 2 * √(a ^ 2 * b ^ 2)) / 4) √(a ^ 2 * b ^ 2) ∧ eE (a ^ 2) (b ^ 2) = 2 * eE ((a ^ 2 + b ^ 2 + 2 * √(a ^ 2 * b ^ 2)) / 4) √(a ^ 2 * b ^ 2) - √(a ^ 2 * b ^ 2) * eK (a ^ 2) (b ^ 2)
  rw [← mul_pow, sqrt_sq (by positivity), show (a ^ 2 + b ^ 2 + 2 * (a * b)) / 4 = ((a + b) / 2) ^ 2 by ring]
  --> ⊢ eK (a ^ 2) (b ^ 2) = eK (((a + b) / 2) ^ 2) (a * b) ∧ eE (a ^ 2) (b ^ 2) = 2 * eE (((a + b) / 2) ^ 2) (a * b) - a * b * eK (a ^ 2) (b ^ 2)
  have k := landen_sub ha hb (·⁻¹)
    (del_cont.inv₀ fun θ => (del_pos (by positivity) (by positivity) θ).ne')
  --> k : mean (fun x => x⁻¹) (((a + b) / 2) ^ 2) (a * b) = mean (fun x => ((x + a * b / x) / 2)⁻¹ * (1 + a * b / x ^ 2)) (a ^ 2) (b ^ 2) / 2
  have e := landen_sub ha hb id del_cont
  --> e : mean id (((a + b) / 2) ^ 2) (a * b) = mean (fun x => id ((x + a * b / x) / 2) * (1 + a * b / x ^ 2)) (a ^ 2) (b ^ 2) / 2
  rw [reduce hα hβ _ 2 0 0 0 0 0 fun x hx => by field_simp; ring] at k
  --> k : mean (fun x => x⁻¹) (((a + b) / 2) ^ 2) (a * b) = (2 * eK (a ^ 2) (b ^ 2) + 0 * eE (a ^ 2) (b ^ 2)) / 2
  rw [reduce hα hβ _ (a * b) 1 (-1 / 2) 0 0 0 fun x hx => by rw [id]; field_simp; ring] at e
  --> e : mean id (((a + b) / 2) ^ 2) (a * b) = (a * b * eK (a ^ 2) (b ^ 2) + 1 * eE (a ^ 2) (b ^ 2)) / 2
  unfold eK eE at *
  --> k : … = (2 * mean (fun x => x⁻¹) (a ^ 2) (b ^ 2) + 0 * mean id (a ^ 2) (b ^ 2)) / 2
  --> e : mean id (((a + b) / 2) ^ 2) (a * b) = (a * b * mean (fun x => x⁻¹) (a ^ 2) (b ^ 2) + 1 * mean id (a ^ 2) (b ^ 2)) / 2
  --> ⊢ mean (fun x => x⁻¹) (a ^ 2) (b ^ 2) = mean (fun x => x⁻¹) (((a + b) / 2) ^ 2) (a * b) ∧ mean id (a ^ 2) (b ^ 2) = 2 * mean id (((a + b) / 2) ^ 2) (a * b) - a * b * mean (fun x => x⁻¹) (a ^ 2) (b ^ 2)
  constructor <;> linarith

/-- Here `b` is the smaller root of `μ - vv x` as a function of `x²`, and `s - b` is the larger.
There is one group of eigenvalues if `ζ = 1`, and there are two if `ζ = 0`. -/
lemma prof_sub {s ζ : ℝ} (hs : massSq = -2 * coupling * s) (hζ : ζ = 1 ∨ ζ = 0) (hα : 0 < α)
    (hβ : 0 < β) (hl : β ≤ α) (eα : s = α + (1 + ζ) * b) (eβ : b = (1 - 2 * ζ) * β) (j : ℕ) :
    ∫ x, prof (coupling * (b * b - s * b)) x ^ (2 * j + 1) = π * √(2 * coupling) * (2 * coupling) ^ j *
      mean (fun x => ((α - x ^ 2) * (x ^ 2 - (1 - ζ) * β)) ^ (j + 1) / x) α β := by
  have g := coupling_pos
  --> g : 0 < coupling
  have P := del_pos hα hβ
  --> P : ∀ (θ : ℝ), 0 < del α β θ
  have S := del_sq hα hβ
  --> S : ∀ (θ : ℝ), del α β θ ^ 2 = β + (α - β) * cos θ ^ 2
  have d0 := sub_nonneg.2 hl
  --> d0 : 0 ≤ α - β
  generalize hμ : coupling * (b * b - s * b) = μ
  --> μ : ℝ;  hμ : coupling * (b * b - s * b) = μ  ⊢ ∫ (x : ℝ), prof μ x ^ (2 * j + 1) = …
  have c : Continuous fun x => prof μ x ^ (2 * j + 1) := by fun_prop
  have pr x : prof μ x = √(2 * coupling) * √((s - b - x ^ 2) * (x ^ 2 - b)) := by
    rw [← sqrt_mul (by positivity), prof, vv, hs, ← hμ]; congr 1; /-> ⊢ 2 * (coupling * (b * b - s * b) - (-2 * coupling * s / 2 * x ^ 2 + coupling * x ^ 4)) = 2 * coupling * ((s - b - x ^ 2) * (x ^ 2 - b)) -/ ring
  have pw {x y} (hy : 0 ≤ y) (h : (s - b - x ^ 2) * (x ^ 2 - b) = y ^ 2) :
      prof μ x ^ (2 * j + 1) = √(2 * coupling) * (2 * coupling) ^ j * ((y ^ 2) ^ j * y) := by
    rw [pr, h, sqrt_sq hy, pow_succ, pow_mul, mul_pow, sq_sqrt (by positivity), mul_pow]; /-> ⊢ (2 * coupling) ^ j * (y ^ 2) ^ j * (√(2 * coupling) * y) = … -/ ring
  have zero {x} (h : (s - b - x ^ 2) * (x ^ 2 - b) ≤ 0) : prof μ x ^ (2 * j + 1) = 0 := by
    simp [pr, sqrt_eq_zero_of_nonpos h]
  rcases hζ with rfl | rfl
  --> eα : s = α + (1 + 1) * b;  eβ : b = (1 - 2 * 1) * β
  --> ⊢ ∫ (x : ℝ), prof μ x ^ (2 * j + 1) = … * mean (fun x => ((α - x ^ 2) * (x ^ 2 - (1 - 1) * β)) ^ (j + 1) / x) α β
  · obtain ⟨a, a0, ha⟩ : ∃ a ≥ 0, α = β + a ^ 2 := ⟨√(α - β), sqrt_nonneg _, by simp [d0]⟩
    have := intervalIntegral.integral_comp_mul_deriv (a := 0) (b := π)
      (fun θ _ => (hasDerivAt_cos θ).const_mul (-a)) (by fun_prop) c
    --> this : ∫ (x : ℝ) in 0..π, ((fun x => prof μ x ^ (2 * j + 1)) ∘ fun y => -a * cos y) x * (-a * -sin x) = ∫ (x : ℝ) in -a * cos 0..-a * cos π, prof μ x ^ (2 * j + 1)
    rw [intervalIntegral.integral_eq_integral_of_support_subset (a := -a * cos 0) fun x hx => by
      --> x : ℝ;  hx : x ∈ Function.support fun x => prof μ x ^ (2 * j + 1)
      --> ⊢ x ∈ Set.Ioc (-a * cos 0) (-a * cos π)
      simpa using Set.Ioo_subset_Ioc_self (abs_lt.1 (abs_lt_of_sq_lt_sq (lt_of_not_ge fun h => hx
        (zero (mul_nonpos_of_nonpos_of_nonneg (by linarith) (by linarith)))) a0))] at this
    --> this : … = ∫ (x : ℝ), prof μ x ^ (2 * j + 1) ∂volume
    rw [← this, mul_assoc π, mul_comm π, mul_assoc, ← mean_full _ (by
      --> ⊢ Continuous fun θ => ((α - del α β θ ^ 2) * (del α β θ ^ 2 - (1 - 1) * β)) ^ (j + 1) / del α β θ
      fun_prop (disch := exact fun θ => (P θ).ne')), ← intervalIntegral.integral_const_mul]
    --> ⊢ ∫ (x : ℝ) in 0..π, ((fun x => prof μ x ^ (2 * j + 1)) ∘ fun y => -a * cos y) x * (-a * -sin x) = ∫ (x : ℝ) in 0..π, √(2 * coupling) * (2 * coupling) ^ j * (((α - del α β x ^ 2) * (del α β x ^ 2 - (1 - 1) * β)) ^ (j + 1) / del α β x)
    refine intervalIntegral.integral_congr fun θ hθ => ?_
    --> θ : ℝ;  hθ : θ ∈ Set.uIcc 0 π
    --> ⊢ … θ * (-a * -sin θ) = … * (((α - del α β θ ^ 2) * (del α β θ ^ 2 - (1 - 1) * β)) ^ (j + 1) / del α β θ)
    have := sin_nonneg_of_mem_Icc (Set.uIcc_of_le pi_pos.le ▸ hθ)
    --> this : 0 ≤ sin θ
    have := P θ
    --> this : 0 < del α β θ
    have e : (α - del α β θ ^ 2) * (del α β θ ^ 2 - (1 - 1) * β) = (a * sin θ * del α β θ) ^ 2 := by
      simp only [mul_pow, S, sin_sq]; rw [ha]; /-> ⊢ (β + a ^ 2 - (β + (β + a ^ 2 - β) * cos θ ^ 2)) * (β + (β + a ^ 2 - β) * cos θ ^ 2 - (1 - 1) * β) = a ^ 2 * (1 - cos θ ^ 2) * (β + (β + a ^ 2 - β) * cos θ ^ 2) -/ ring
    simp only [Function.comp, e, pow_succ _ j]
    --> ⊢ prof μ (-a * cos θ) ^ (2 * j + 1) * (-a * -sin θ) = … * (((a * sin θ * del α β θ) ^ 2) ^ j * (a * sin θ * del α β θ) ^ 2 / del α β θ)
    rw [pw (y := a * sin θ * del α β θ) (by positivity) (by rw [← e, S, eα, eβ, ha]; /-> ⊢ (β + a ^ 2 + (1 + 1) * ((1 - 2 * 1) * β) - (1 - 2 * 1) * β - (-a * cos θ) ^ 2) * ((-a * cos θ) ^ 2 - (1 - 2 * 1) * β) = (β + a ^ 2 - (β + (β + a ^ 2 - β) * cos θ ^ 2)) * (β + (β + a ^ 2 - β) * cos θ ^ 2 - (1 - 1) * β) -/ ring)]
    --> ⊢ … * (((a * sin θ * del α β θ) ^ 2) ^ j * (a * sin θ * del α β θ)) * (-a * -sin θ) = √(2 * coupling) * (2 * coupling) ^ j * …
    field_simp
  --> eα : s = α + (1 + 0) * b;  eβ : b = (1 - 2 * 0) * β
  --> ⊢ ∫ (x : ℝ), prof μ x ^ (2 * j + 1) = … * mean (fun x => ((α - x ^ 2) * (x ^ 2 - (1 - 0) * β)) ^ (j + 1) / x) α β
  have := intervalIntegral.integral_comp_mul_deriv (a := π / 2) (b := 0)
    (fun θ _ => del_deriv hα hβ θ) (by fun_prop (disch := exact fun θ _ => (P θ).ne')) c
  --> this : ∫ (x : ℝ) in π / 2..0, ((fun x => prof μ x ^ (2 * j + 1)) ∘ del α β) x * (-((α - β) * sin x * cos x) / del α β x) = ∫ (x : ℝ) in del α β (π / 2)..del α β 0, prof μ x ^ (2 * j + 1)
  have ab := integral_comp_abs (f := fun x => prof μ x ^ (2 * j + 1))
  --> ab : ∫ (x : ℝ), prof μ |x| ^ (2 * j + 1) = 2 * ∫ (x : ℝ) in Set.Ioi 0, prof μ x ^ (2 * j + 1)
  simp only [show ∀ x, prof μ |x| = prof μ x by simp [pr]] at ab
  --> ab : ∫ (x : ℝ), prof μ x ^ (2 * j + 1) = 2 * ∫ (x : ℝ) in Set.Ioi 0, prof μ x ^ (2 * j + 1)
  rw [show del α β (π / 2) = √β by simp [del], show del α β 0 = √α by simp [del],
    intervalIntegral.integral_of_le (sqrt_le_sqrt hl),
    ← setIntegral_eq_of_subset_of_forall_sdiff_eq_zero (t := .Ioi 0) measurableSet_Ioi
    (fun x hx => (sqrt_nonneg _).trans_lt hx.1) fun x ⟨h0, h⟩ => zero (by
      --> this : … = ∫ (x : ℝ) in Set.Ioc √β √α, prof μ x ^ (2 * j + 1) ∂volume;  x : ℝ
      --> x✝ : x ∈ Set.Ioi 0 \ Set.Ioc √β √α;  h0 : x ∈ Set.Ioi 0;  h : x ∉ Set.Ioc √β √α
      --> ⊢ (s - b - x ^ 2) * (x ^ 2 - b) ≤ 0
      rw [Set.mem_Ioc, sqrt_lt' h0, le_sqrt' h0, not_and_or] at h
      --> h : ¬β < x ^ 2 ∨ ¬x ^ 2 ≤ α
      subst eα eβ; rcases h with h | h <;> nlinarith)] at this
  --> this : … = ∫ (x : ℝ) in Set.Ioi 0, prof μ x ^ (2 * j + 1) ∂volume
  have r (u v w : ℝ) : π * u * v * (2 / π * w) = 2 * (u * v * w) := by field_simp
  rw [ab, ← this, mean, r, intervalIntegral.integral_symm, ← intervalIntegral.integral_neg]
  --> ⊢ 2 * ∫ (x : ℝ) in 0..π / 2, -(((fun x => prof μ x ^ (2 * j + 1)) ∘ del α β) x * (-((α - β) * sin x * cos x) / del α β x)) = 2 * (√(2 * coupling) * (2 * coupling) ^ j * ∫ (θ : ℝ) in 0..π / 2, ((α - del α β θ ^ 2) * (del α β θ ^ 2 - (1 - 0) * β)) ^ (j + 1) / del α β θ)
  congr 1
  --> ⊢ ∫ (x : ℝ) in 0..π / 2, -(((fun x => prof μ x ^ (2 * j + 1)) ∘ del α β) x * (-((α - β) * sin x * cos x) / del α β x)) = √(2 * coupling) * (2 * coupling) ^ j * ∫ (θ : ℝ) in 0..π / 2, ((α - del α β θ ^ 2) * (del α β θ ^ 2 - (1 - 0) * β)) ^ (j + 1) / del α β θ
  rw [← intervalIntegral.integral_const_mul]
  --> ⊢ … = ∫ (x : ℝ) in 0..π / 2, … * (((α - del α β x ^ 2) * (del α β x ^ 2 - (1 - 0) * β)) ^ (j + 1) / del α β x)
  refine intervalIntegral.integral_congr fun θ hθ => ?_
  --> θ : ℝ;  hθ : θ ∈ Set.uIcc 0 (π / 2)
  --> ⊢ -(… θ * (-((α - β) * sin θ * cos θ) / del α β θ)) = … * (((α - del α β θ ^ 2) * (del α β θ ^ 2 - (1 - 0) * β)) ^ (j + 1) / del α β θ)
  obtain ⟨h1, h2⟩ := Set.uIcc_of_le pi_div_two_pos.le ▸ hθ
  --> h1 : 0 ≤ θ;  h2 : θ ≤ π / 2
  have := sin_nonneg_of_mem_Icc ⟨h1, by linarith⟩
  --> this : 0 ≤ sin θ
  have := cos_nonneg_of_mem_Icc ⟨by linarith, h2⟩
  --> this : 0 ≤ cos θ
  have := P θ
  --> this : 0 < del α β θ
  have e : (α - del α β θ ^ 2) * (del α β θ ^ 2 - (1 - 0) * β) = ((α - β) * sin θ * cos θ) ^ 2 := by
    simp only [mul_pow, S, sin_sq]; /-> ⊢ (α - (β + (α - β) * cos θ ^ 2)) * (β + (α - β) * cos θ ^ 2 - (1 - 0) * β) = (α - β) ^ 2 * (1 - cos θ ^ 2) * cos θ ^ 2 -/ ring
  simp only [Function.comp, e, pow_succ _ j]
  --> ⊢ -(prof μ (del α β θ) ^ (2 * j + 1) * …) = … * ((((α - β) * sin θ * cos θ) ^ 2) ^ j * ((α - β) * sin θ * cos θ) ^ 2 / del α β θ)
  rw [pw (y := (α - β) * sin θ * cos θ) (by positivity) (by rw [← e, eα, eβ]; /-> ⊢ (α + (1 + 0) * ((1 - 2 * 0) * β) - (1 - 2 * 0) * β - del α β θ ^ 2) * (del α β θ ^ 2 - (1 - 2 * 0) * β) = (α - del α β θ ^ 2) * (del α β θ ^ 2 - (1 - 0) * β) -/ ring)]
  --> ⊢ -(… * ((((α - β) * sin θ * cos θ) ^ 2) ^ j * ((α - β) * sin θ * cos θ)) * (-((α - β) * sin θ * cos θ) / del α β θ)) = √(2 * coupling) * (2 * coupling) ^ j * …
  field_simp

lemma prof_int {s ζ ν n : ℝ} (hs : massSq = -2 * coupling * s) (hζ : ζ = 1 ∨ ζ = 0)
    (hβ : 0 < β) (hl : β ≤ α) (eα : s = α + (1 + ζ) * b) (eβ : b = (1 - 2 * ζ) * β)
    (hν : ν = b * b - s * b) (hn : n = (2 * (ν * eK α β) + s * (eE α β + ζ * b * eK α β)) / 3) :
    ∫ x, prof (coupling * ν) x = π * (√(2 * coupling) * n) ∧
    ∫ x, prof (coupling * ν) x ^ 3 = 3 * π * (coupling * (2 / 35 * √(2 * coupling) *
      ((16 * ν + 2 * s * s) * n - (4 * ν + s * s) * (ν * eK α β)))) := by
  have hα := hβ.trans_le hl
  --> hα : 0 < α
  have h0 := prof_sub hs hζ hα hβ hl eα eβ 0
  --> h0 : ∫ (x : ℝ), prof (coupling * (b * b - s * b)) x ^ (2 * 0 + 1) = π * √(2 * coupling) * (2 * coupling) ^ 0 * mean (fun x => ((α - x ^ 2) * (x ^ 2 - (1 - ζ) * β)) ^ (0 + 1) / x) α β
  have h1 := prof_sub hs hζ hα hβ hl eα eβ 1
  --> h1 : ∫ (x : ℝ), prof (coupling * (b * b - s * b)) x ^ (2 * 1 + 1) = π * √(2 * coupling) * (2 * coupling) ^ 1 * mean (fun x => ((α - x ^ 2) * (x ^ 2 - (1 - ζ) * β)) ^ (1 + 1) / x) α β
  rw [reduce hα hβ _ ((2 * ν + s * ζ * b) / 3) (s / 3) 0 (-1 / 3) 0 0 fun x hx => by
    --> x : ℝ;  hx : x > 0
    --> ⊢ ((α - x ^ 2) * (x ^ 2 - (1 - ζ) * β)) ^ (0 + 1) / x = (2 * ν + s * ζ * b) / 3 / x + s / 3 * x + (2 * x ^ 2 - α - β) * (0 / x + -1 / 3 * x + 0 * x ^ 3 + 0 * x ^ 5) - (α - x ^ 2) * (x ^ 2 - β) * (-1 / 3 - 0 / x ^ 2 + 3 * 0 * x ^ 2 + 5 * 0 * x ^ 4) / x
    subst hν eα eβ; rcases hζ with rfl | rfl <;> field_simp <;> ring] at h0
  --> h0 : … = … * ((2 * ν + s * ζ * b) / 3 * eK α β + s / 3 * eE α β)
  rw [reduce hα hβ _ (((20 * ν + s * s) * ν + (16 * ν + 2 * s * s) * s * ζ * b) / 35)
    ((16 * ν + 2 * s * s) * s / 35) 0 ((α ^ 2 + (17 - 28 * ζ) * α * β + (1 + 7 * ζ) * β ^ 2) / 35)
    ((14 * ζ * β - 8 * (α + β)) / 35) (1 / 7) fun x hx => by
    --> x : ℝ;  hx : x > 0  ⊢ (long)
    subst hν eα eβ; rcases hζ with rfl | rfl <;> field_simp <;> ring] at h1
  --> h1 : … = … * (((20 * ν + s * s) * ν + (16 * ν + 2 * s * s) * s * ζ * b) / 35 * eK α β + (16 * ν + 2 * s * s) * s / 35 * eE α β)
  simp only [← hν, mul_zero, zero_add, pow_one] at h0 h1
  --> h0 : ∫ (x : ℝ), prof (coupling * ν) x = …
  --> h1 : ∫ (x : ℝ), prof (coupling * ν) x ^ (2 * 1 + 1) = π * √(2 * coupling) * (2 * coupling) * …
  exact ⟨h0.trans (by rw [hn]; ring), h1.trans (by rw [hn]; /-> ⊢ π * √(2 * coupling) * (2 * coupling) * (((20 * ν + s * s) * ν + (16 * ν + 2 * s * s) * s * ζ * b) / 35 * eK α β + (16 * ν + 2 * s * s) * s / 35 * eE α β) = 3 * π * (coupling * (2 / 35 * √(2 * coupling) * ((16 * ν + 2 * s * s) * ((2 * (ν * eK α β) + s * (eE α β + ζ * b * eK α β)) / 3) - (4 * ν + s * s) * (ν * eK α β)))) -/ ring)⟩

/-- The two bounds differ at second order in the error of the multiplier `μ`. -/
theorem sandwich {μ n L τ : ℝ} (h1 : ∫ x, prof μ x = π * n)
    (h3 : ∫ x, prof μ x ^ 3 = 3 * π * (μ - L)) (hn : |n - 1| ≤ τ) (hτ : τ ≤ 1 / 2) :
    (∀ a < L, Claim a) ∧ ∀ b, Claim b → b ≤ L + 8 * (μ - L) * τ ^ 2 := by
  refine ⟨fun a h => lower μ (h.trans_eq (by rw [h3]; field_simp; ring)), fun b H => ?_⟩
  --> b : ℝ;  H : Claim b
  have n2 : 1 / 2 ≤ n := by linarith [(abs_le.1 hn).1]
  have n0 : 0 < n := by linarith
  have I (k : ℕ) : Integrable fun x => prof μ x ^ (k + 1) := Continuous.integrable_of_hasCompactSupport
    (by fun_prop) ((prof_supp μ).comp_left (g := (· ^ (k + 1))) (by simp))
  have K : 0 ≤ μ - L := nonneg_of_mul_nonneg_right
    (h3 ▸ integral_nonneg fun x => pow_nonneg (sqrt_nonneg _) 3) (by positivity)
  have e x : vv x * prof μ x = μ * prof μ x ^ 1 - prof μ x ^ 3 / 2 := by
    rcases le_total (2 * (μ - vv x)) 0 with h | h
    --> h : 2 * (μ - vv x) ≤ 0
    · rw [prof, sqrt_eq_zero_of_nonpos h]; /-> ⊢ vv x * 0 = μ * 0 ^ 1 - 0 ^ 3 / 2 -/ ring
    --> h : 0 ≤ 2 * (μ - vv x)
    · rw [pow_succ _ 2, prof, sq_sqrt h]; /-> ⊢ vv x * √(2 * (μ - vv x)) = μ * √(2 * (μ - vv x)) ^ 1 - 2 * (μ - vv x) * √(2 * (μ - vv x)) / 2 -/ ring
  refine (upper (ρ := fun x => prof μ x / (π * n)) (by fun_prop)
    ((prof_supp μ).comp_left (g := (· / (π * n))) (by simp)) (fun x => by unfold prof; /-> x : ℝ  ⊢ 0 ≤ √(2 * (μ - vv x)) / (π * n) -/ positivity)
    (by rw [integral_div, h1]; field_simp) H).trans ?_
  --> ⊢ (π ^ 2 / 6 * ∫ (x : ℝ), (prof μ x / (π * n)) ^ 3) + ∫ (x : ℝ), vv x * (prof μ x / (π * n)) ≤ L + 8 * (μ - L) * τ ^ 2
  simp only [div_pow, ← mul_div_assoc (vv _), integral_div, e]
  --> ⊢ π ^ 2 / 6 * ((∫ (a : ℝ), prof μ a ^ 3) / (π * n) ^ 3) + (∫ (a : ℝ), μ * prof μ a ^ 1 - prof μ a ^ 3 / 2) / (π * n) ≤ L + 8 * (μ - L) * τ ^ 2
  rw [integral_sub ((I 0).const_mul μ) ((I 2).div_const 2), integral_const_mul, integral_div]
  --> ⊢ … + ((μ * ∫ (a : ℝ), prof μ a ^ (0 + 1)) - (∫ (a : ℝ), prof μ a ^ (2 + 1)) / 2) / (π * n) ≤ L + 8 * (μ - L) * τ ^ 2
  simp only [zero_add, pow_one, h1, Nat.reduceAdd, h3]
  --> ⊢ π ^ 2 / 6 * (3 * π * (μ - L) / (π * n) ^ 3) + (μ * (π * n) - 3 * π * (μ - L) / 2) / (π * n) ≤ L + 8 * (μ - L) * τ ^ 2
  calc _ = L + (1 + 1 / (2 * n)) / n ^ 2 * (μ - L) * |n - 1| ^ 2 := by rw [sq_abs]; field_simp; /-> ⊢ 3 * (μ - L) * 2 + 6 * n ^ 2 * (μ * n * 2 - 3 * (μ - L)) = 6 * (L * n ^ 3 * 2 + (μ - L) * (n * 2 + 1) * (n - 1) ^ 2) -/ ring
    _ ≤ L + (1 + 1 / (2 * (1 / 2))) / (1 / 2) ^ 2 * (μ - L) * τ ^ 2 := by gcongr
    _ = _ := by ring

end Boot
end

/-! ## The numerical facts enclose the two bounds -/
noncomputable section
namespace Boot
open Finset Numerics
variable {j k : ℕ} {t u T U α β a b : ℝ}

/-- `t` and `T` agree to within `big ^ k` rounding errors. -/
structure Near (k : ℕ) (t T : ℝ) : Prop where
  c : 40 ≤ big
  e : 0 ≤ eps ∧ eps ≤ 1
  l : |t| ≤ big ^ k
  r : |T| ≤ big ^ k
  d : |t - T| ≤ big ^ k * eps

lemma Near.mono (h : Near j t T) (k) (hk : j ≤ k := by omega) : Near k t T :=
  have p : big ^ j ≤ big ^ k := pow_le_pow_right₀ (by linarith [h.c]) hk
  ⟨h.c, h.e, h.l.trans p, h.r.trans p, h.d.trans (mul_le_mul_of_nonneg_right p h.e.1)⟩

lemma Near.neg (h : Near k t T) : Near k (-t) (-T) :=
  ⟨h.c, h.e, by simpa using h.l, by simpa using h.r, by rw [neg_sub_neg, abs_sub_comm]; /-> ⊢ |t - T| ≤ big ^ k * eps -/ exact h.d⟩

lemma Near.two (h : Near k t T) :
    2 * big ^ k ≤ big ^ (k + 1) ∧ 2 * big ^ k * eps ≤ big ^ (k + 1) * eps ∧ 1 ≤ big ^ k := by
  have c := h.c
  --> c : 40 ≤ big
  have p : 1 ≤ big ^ k := one_le_pow₀ (by linarith)
  have : 2 * big ^ k ≤ big ^ (k + 1) := by rw [pow_succ]; /-> ⊢ 2 * big ^ k ≤ big ^ k * big -/ nlinarith
  exact ⟨this, mul_le_mul_of_nonneg_right this h.e.1, p⟩

lemma Near.plus (h : Near k t T) (g : Near k u U) : Near (k + 1) (t + u) (T + U) := by
  obtain ⟨a, b, -⟩ := h.two
  --> a : 2 * big ^ k ≤ big ^ (k + 1);  b : 2 * big ^ k * eps ≤ big ^ (k + 1) * eps
  refine ⟨h.c, h.e, ?_, ?_, add_sub_add_comm t u T U ▸ ?_⟩ <;> refine (abs_add_le _ _).trans ?_ <;>
    linarith [h.l, h.r, h.d, g.l, g.r, g.d]

lemma Near.add (h : Near j t T) (g : Near k u U) : Near (j + k + 1) (t + u) (T + U) :=
  (h.mono (j + k)).plus (g.mono (j + k))

lemma Near.trans (h : Near j t u) (g : Near k u T) : Near (j + k + 1) t T := by
  replace h := h.mono (j + k)
  --> h : Near (j + k) t u
  replace g := g.mono (j + k)
  --> g : Near (j + k) u T
  exact ⟨h.c, h.e, (h.mono (j + k + 1)).l, (g.mono (j + k + 1)).r, by
    --> ⊢ |t - T| ≤ big ^ (j + k + 1) * eps
    linarith [h.two.2.1, h.d, g.d, abs_sub_le t u T]⟩

lemma abs_mul_le' (h : |t| ≤ T) (g : |u| ≤ U) : |t * u| ≤ T * U := norm_mul_le_of_le (α := ℝ) h g

lemma Near.mul (h : Near j t T) (g : Near k u U) : Near (j + k + 1) (t * u) (T * U) := by
  obtain ⟨a, b, c⟩ := (h.mono (j + k)).two
  --> a : 2 * big ^ (j + k) ≤ big ^ (j + k + 1);  b : 2 * big ^ (j + k) * eps ≤ big ^ (j + k + 1) * eps
  --> c : 1 ≤ big ^ (j + k)
  rw [pow_add _ j] at a b c
  --> a : 2 * (big ^ j * big ^ k) ≤ big ^ (j + k + 1)
  --> b : 2 * (big ^ j * big ^ k) * eps ≤ big ^ (j + k + 1) * eps;  c : 1 ≤ big ^ j * big ^ k
  refine ⟨h.c, h.e, by linarith [abs_mul_le' h.l g.l], by linarith [abs_mul_le' h.r g.r], ?_⟩
  --> ⊢ |t * u - T * U| ≤ big ^ (j + k + 1) * eps
  rw [show t * u - T * U = (t - T) * u + T * (u - U) by ring]
  --> ⊢ |(t - T) * u + T * (u - U)| ≤ big ^ (j + k + 1) * eps
  exact (abs_add_le _ _).trans (by linarith [abs_mul_le' h.d g.l, abs_mul_le' h.r g.d])

lemma Near.snap (h : Near k t T) {z : ℝ} (hz : |z| ≤ eps) (u U : ℝ) (d : ℝ := 1)
    (hd : 1 ≤ d := by linarith) (e : z = d * (T - U) := by ring) (f : t = u := by ring) :
    Near (k + 1) u U := by
  obtain ⟨a, b, c⟩ := h.two
  --> a : 2 * big ^ k ≤ big ^ (k + 1);  b : 2 * big ^ k * eps ≤ big ^ (k + 1) * eps;  c : 1 ≤ big ^ k
  have : |T - U| ≤ eps := by
    rw [e, abs_mul] at hz
    --> hz : |d| * |T - U| ≤ eps
    exact (le_mul_of_one_le_left (abs_nonneg _) (hd.trans (le_abs_self d))).trans hz
  exact f ▸ ⟨h.c, h.e, by linarith [h.l], by
    --> ⊢ |U| ≤ big ^ (k + 1)
    linarith [h.r, h.e.2, abs_sub_abs_le_abs_sub U T, abs_sub_comm U T], by
    --> ⊢ |t - U| ≤ big ^ (k + 1) * eps
    linarith [h.d, abs_sub_le t T U, le_mul_of_one_le_left h.e.1 c]⟩

lemma room_iff : 0 ≤ room t ↔ big⁻¹ ≤ t ∧ t ≤ big := by simp [room]

lemma room_pos (c : 40 ≤ big) (h : 0 ≤ room t) : 0 < t ∧ |t| ≤ big ∧ |t⁻¹| ≤ big := by
  obtain ⟨a, b⟩ := room_iff.1 h
  --> a : big⁻¹ ≤ t;  b : t ≤ big
  have p : 0 < t := lt_of_lt_of_le (by positivity) a
  rw [abs_inv, abs_of_pos p]
  --> ⊢ 0 < t ∧ t ≤ big ∧ t⁻¹ ≤ big
  exact ⟨p, b, inv_le_of_inv_le₀ (by positivity) a⟩

lemma Near.root (h : Near k t (T * T)) (t0 : 0 ≤ t) (hT : 0 ≤ room T) : Near (k + 1) √t T := by
  obtain ⟨p, q, r⟩ := room_pos h.c hT
  --> p : 0 < T;  q : |T| ≤ big;  r : |T⁻¹| ≤ big
  obtain ⟨a, b, c⟩ := h.two
  --> a : 2 * big ^ k ≤ big ^ (k + 1);  b : 2 * big ^ k * eps ≤ big ^ (k + 1) * eps;  c : 1 ≤ big ^ k
  refine ⟨h.c, h.e, ?_, q.trans (le_self_pow₀ (by linarith [h.c]) (by simp)), ?_⟩
  --> ⊢ |√t| ≤ big ^ (k + 1)
  · rw [abs_of_nonneg t.sqrt_nonneg, Real.sqrt_le_left (by linarith)]
    --> ⊢ t ≤ (big ^ (k + 1)) ^ 2
    nlinarith [(abs_le.1 h.l).2]
  --> ⊢ |√t - T| ≤ big ^ (k + 1) * eps
  rw [show √t - T = (t - T * T) * (√t + T)⁻¹ by field_simp; /-> ⊢ (√t - T) * (√t + T) = t - T ^ 2 -/ linarith [Real.sq_sqrt t0]]
  --> ⊢ |(t - T * T) * (√t + T)⁻¹| ≤ big ^ (k + 1) * eps
  refine (abs_mul_le' h.d ((abs_le_abs_of_nonneg (by positivity) ?_).trans r)).trans_eq (by ring)
  --> ⊢ (√t + T)⁻¹ ≤ T⁻¹
  gcongr; /-> ⊢ T ≤ √t + T -/ simp

lemma Near.mean {f : ℝ → ℝ} (h : ∀ θ, Near k (f (del α β θ)) (f (del a b θ)))
    (c1 : Continuous fun θ => f (del α β θ)) (c2 : Continuous fun θ => f (del a b θ)) :
    Near k (mean f α β) (mean f a b) := by
  have bd {g : ℝ → ℝ} {M} (h : ∀ θ, |g θ| ≤ M) : |2 / Real.pi * ∫ θ in 0..Real.pi / 2, g θ| ≤ M := by
    refine (abs_mul_le' le_rfl (intervalIntegral.norm_integral_le_of_norm_le_const
      (f := g) fun θ _ => h θ)).trans_eq ?_
    --> ⊢ |2 / Real.pi| * (M * |Real.pi / 2 - 0|) = M
    rw [sub_zero, abs_of_pos (by positivity), abs_of_pos (by positivity)]; /-> ⊢ 2 / Real.pi * (M * (Real.pi / 2)) = M -/ field_simp
  refine ⟨(h 0).c, (h 0).e, bd fun θ => (h θ).l, bd fun θ => (h θ).r, ?_⟩
  --> ⊢ |Boot.mean f α β - Boot.mean f a b| ≤ big ^ k * eps
  unfold Boot.mean
  --> ⊢ |(2 / Real.pi * ∫ (θ : ℝ) in 0..Real.pi / 2, f (del α β θ)) - 2 / Real.pi * ∫ (θ : ℝ) in 0..Real.pi / 2, f (del a b θ)| ≤ big ^ k * eps
  rw [← mul_sub, ← intervalIntegral.integral_sub (c1.intervalIntegrable _ _) (c2.intervalIntegrable _ _)]
  --> ⊢ |2 / Real.pi * ∫ (x : ℝ) in 0..Real.pi / 2, f (del α β x) - f (del a b x)| ≤ big ^ k * eps
  exact bd fun θ => (h θ).d

lemma Near.self (h : Near k t T) (hu : |u| ≤ big) : Near 1 u u :=
  ⟨h.c, h.e, by simpa, by simpa, by simpa using mul_nonneg (by linarith [h.c]) h.e.1⟩

lemma Near.elliptic (h : Near j α a) (g : Near k β b) (hα : 0 ≤ room α) (hβ : 0 ≤ room β)
    (ha : 0 ≤ room a) (hb : 0 ≤ room b) :
    Near (j + k + 12) (eK α β) (eK a b) ∧ Near (j + k + 12) (eE α β) (eE a b) := by
  have c := h.c
  --> c : 40 ≤ big
  have P {t} := room_pos (t := t) c
  --> P : ∀ {t : ℝ}, 0 ≤ room t → 0 < t ∧ |t| ≤ big ∧ |t⁻¹| ≤ big
  have z : |(0 : ℝ)| ≤ eps := by simpa using h.e.1
  have R {α β} (hα : 0 ≤ room α) (hβ : 0 ≤ room β) θ : 0 ≤ room (del α β θ) := by
    obtain ⟨l, r⟩ := (convex_Icc big⁻¹ big).add_smul_sub_mem (room_iff.1 hβ) (room_iff.1 hα)
      ⟨sq_nonneg _, Real.cos_sq_le_one θ⟩
    --> l : big⁻¹ ≤ β + Real.cos θ ^ 2 • (α - β);  r : β + Real.cos θ ^ 2 • (α - β) ≤ big
    have i0 : 0 < big⁻¹ := by positivity
    have i1 : big⁻¹ ≤ 1 := inv_le_one_of_one_le₀ (by linarith)
    rw [smul_eq_mul] at l r
    --> l : big⁻¹ ≤ β + Real.cos θ ^ 2 * (α - β);  r : β + Real.cos θ ^ 2 * (α - β) ≤ big
    exact room_iff.2 ⟨Real.le_sqrt_of_sq_le (by nlinarith), Real.sqrt_le_iff.2 ⟨by linarith, by nlinarith⟩⟩
  have D θ : Near (j + k + 7) (del α β θ) (del a b θ) := by
    have s := h.self (u := θ.sin ^ 2) (by rw [abs_sq]; /-> ⊢ Real.sin θ ^ 2 ≤ big -/ linarith [θ.sin_sq_le_one])
    --> s : Near 1 (Real.sin θ ^ 2) (Real.sin θ ^ 2)
    have c := h.self (u := θ.cos ^ 2) (by rw [abs_sq]; /-> ⊢ Real.cos θ ^ 2 ≤ big -/ linarith [θ.cos_sq_le_one])
    --> c : Near 1 (Real.cos θ ^ 2) (Real.cos θ ^ 2)
    rw [Real.sin_sq] at s
    --> s : Near 1 (1 - Real.cos θ ^ 2) (1 - Real.cos θ ^ 2)
    exact ((((h.mul c).add (g.mul s)).snap z (β + (α - β) * θ.cos ^ 2) (del a b θ * del a b θ)
      (e := by rw [← sq, del_sq (P ha).1 (P hb).1]; ring)).root
      (Real.sqrt_pos.1 (P (R hα hβ θ)).1).le (R ha hb θ)).mono _
  refine ⟨.mean (fun θ => ?_) (del_cont.inv₀ fun θ => (P (R hα hβ θ)).1.ne')
    (del_cont.inv₀ fun θ => (P (R ha hb θ)).1.ne'), .mean (fun θ => (D θ).mono _) del_cont del_cont⟩
  --> θ : ℝ  ⊢ Near (j + k + 12) (del α β θ)⁻¹ (del a b θ)⁻¹
  obtain ⟨p1, -, q1⟩ := P (R hα hβ θ)
  --> p1 : 0 < del α β θ;  q1 : |(del α β θ)⁻¹| ≤ big
  obtain ⟨p2, -, q2⟩ := P (R ha hb θ)
  --> p2 : 0 < del a b θ;  q2 : |(del a b θ)⁻¹| ≤ big
  have := (((D θ).mul (h.self q1)).mul (h.self q2)).mono (j + k + 12)
  --> this : Near (j + k + 12) (del α β θ * (del α β θ)⁻¹ * (del a b θ)⁻¹) (del a b θ * (del α β θ)⁻¹ * (del a b θ)⁻¹)
  rw [mul_inv_cancel₀ p1.ne', mul_right_comm (del a b θ), mul_inv_cancel₀ p2.ne', one_mul, one_mul] at this
  --> this : Near (j + k + 12) (del a b θ)⁻¹ (del α β θ)⁻¹
  exact ⟨c, h.e, this.r, this.l, by rw [abs_sub_comm]; /-> ⊢ |(del a b θ)⁻¹ - (del α β θ)⁻¹| ≤ big ^ (j + k + 12) * eps -/ exact this.d⟩

lemma column_sum (a b : ℕ) : ∑ k ∈ range (2 * size), column a b k / base ^ k = x a * x b := by
  let f a i := if i < size then limb a i * scale i else 0
  have s a n (h : size ≤ n) : ∑ i ∈ range n, f a i = x a := by
    rw [← sum_filter]; congr 1; ext; simp only [mem_filter, mem_range]; /-> ⊢ a✝ < n ∧ a✝ < size ↔ a✝ < size -/ omega
  calc _ = ∑ k ∈ range (2 * size), ∑ i ∈ range (k + 1), f a i * f b (k - i) := by
        simp only [column, sum_div]
        --> ⊢ ∑ k ∈ range (2 * size), ∑ i ∈ range (k + 1), (if i < size ∧ k - i < size then limb a i * limb b (k - i) else 0) / base ^ k = …
        refine sum_congr rfl fun k _ => sum_congr rfl fun i hi => ?_
        --> k : ℕ;  x✝ : k ∈ range (2 * size);  i : ℕ;  hi : i ∈ range (k + 1)
        --> ⊢ (if i < size ∧ k - i < size then limb a i * limb b (k - i) else 0) / base ^ k = f a i * f b (k - i)
        rw [← pow_mul_pow_sub base (mem_range_succ_iff.1 hi)]
        --> ⊢ … / (base ^ i * base ^ (k - i)) = f a i * f b (k - i)
        simp only [f, scale, ite_and]; /-> ⊢ (if i < size then if k - i < size then limb a i * limb b (k - i) else 0 else 0) / (base ^ i * base ^ (k - i)) = (if i < size then limb a i * (1 / base ^ i) else 0) * if k - i < size then limb b (k - i) * (1 / base ^ (k - i)) else 0 -/ split_ifs <;> ring
    _ = _ := by
        rw [sum_range_diag_flip _ fun i j => f a i * f b j, ← s a (2 * size) (by omega), sum_mul]
        --> ⊢ ∑ m ∈ range (2 * size), ∑ k ∈ range (2 * size - m), f a m * f b k = ∑ i ∈ range (2 * size), f a i * x b
        refine sum_congr rfl fun i _ => ?_
        --> i : ℕ;  x✝ : i ∈ range (2 * size)  ⊢ ∑ k ∈ range (2 * size - i), f a i * f b k = f a i * x b
        by_cases h : i < size
        --> h : i < size
        · rw [← mul_sum, s b _ (by omega)]
        --> h : ¬i < size
        · simp only [f, if_neg h, zero_mul, sum_const_zero]

lemma base_pos : 0 < base := pow_pos (by norm_num) _

lemma miss_eq (p a b q c d r e s f) : miss p a b q c d r e s f =
    |p * (x a * x b) + q * (x c * x d) + r * (x e * x 1) - s * (x f * x 1)| := by
  have := base_pos
  --> this : 0 < base
  simp only [miss, sum_ite_eq', mem_range, Nat.ofNat_pos, if_true, ← column_sum]
  --> ⊢ |carry p a b q c d r e s f (2 * size) * base / base ^ (2 * size)| = |p * ∑ k ∈ range (2 * size), column a b k / base ^ k + q * ∑ k ∈ range (2 * size), column c d k / base ^ k + r * ∑ k ∈ range (2 * size), column e 1 k / base ^ k - s * ∑ k ∈ range (2 * size), column f 1 k / base ^ k|
  congr 1
  --> ⊢ carry p a b q c d r e s f (2 * size) * base / base ^ (2 * size) = p * ∑ k ∈ range (2 * size), column a b k / base ^ k + q * ∑ k ∈ range (2 * size), column c d k / base ^ k + r * ∑ k ∈ range (2 * size), column e 1 k / base ^ k - s * ∑ k ∈ range (2 * size), column f 1 k / base ^ k
  induction 2 * size with
  --> ⊢ carry p a b q c d r e s f 0 * base / base ^ 0 = p * ∑ k ∈ range 0, column a b k / base ^ k + q * ∑ k ∈ range 0, column c d k / base ^ k + r * ∑ k ∈ range 0, column e 1 k / base ^ k - s * ∑ k ∈ range 0, column f 1 k / base ^ k
  | zero => rw [carry]; /-> ⊢ (if 0 = 0 then 0 else carry p a b q c d r e s f (0 - 1) * base + (p * column a b (0 - 1) + q * column c d (0 - 1) + r * column e 1 (0 - 1) - s * column f 1 (0 - 1))) * base / base ^ 0 = … -/ simp
  | succ n ih =>
    --> n : ℕ
    --> ih : carry p a b q c d r e s f n * base / base ^ n = p * ∑ k ∈ range n, column a b k / base ^ k + q * ∑ k ∈ range n, column c d k / base ^ k + r * ∑ k ∈ range n, column e 1 k / base ^ k - s * ∑ k ∈ range n, column f 1 k / base ^ k
    --> ⊢ carry p a b q c d r e s f (n + 1) * base / base ^ (n + 1) = p * ∑ k ∈ range (n + 1), column a b k / base ^ k + q * ∑ k ∈ range (n + 1), column c d k / base ^ k + r * ∑ k ∈ range (n + 1), column e 1 k / base ^ k - s * ∑ k ∈ range (n + 1), column f 1 k / base ^ k
    rw [carry, if_neg n.succ_ne_zero]
    --> ⊢ (carry p a b q c d r e s f (n + 1 - 1) * base + (p * column a b (n + 1 - 1) + q * column c d (n + 1 - 1) + r * column e 1 (n + 1 - 1) - s * column f 1 (n + 1 - 1))) * base / base ^ (n + 1) = …
    simp only [sum_range_succ, Nat.add_sub_cancel]
    linear_combination (norm := (field_simp; ring)) ih

theorem enclosure (F : Facts) : Claim (sign * x 0 - 1 / 10 ^ places / 2) ∧
    ¬Claim (sign * x 0 + 1 / 10 ^ places / 2) := by
  obtain ⟨⟨x1, c, e0, e1, g1, u1⟩, F⟩ := F
  --> x1 : x 1 = 1;  c : 40 ≤ big;  e0 : 0 ≤ eps;  e1 : eps ≤ 1;  g1 : 1 ≤ strength;  u1 : 1 ≤ unit
  simp only [tau, miss_eq, x1] at F
  obtain ⟨bd, ⟨bs, bg, hl⟩, ⟨rα, rβ, r5, r6, r66⟩, rk, land, a0, b0, an, bn, h7, qn, h8, h3, h4, h5,
    h9, h10, h11, h12, h13, h14, h15, h16, h17, h18, hτ, up, low, -⟩ := F
  --> bd : ∀ k < count, |x k| ≤ big;  bs : |total| ≤ big;  bg : |strength / unit| ≤ big;  hl : beta ≤ alpha
  --> rα : 0 ≤ room alpha;  rβ : 0 ≤ room beta;  r5 : 0 ≤ room (x 5);  r6 : 0 ≤ room (x 6)
  --> r66 : 0 ≤ room (x 6 * x 6)
  --> rk : ∀ k < steps + 1, 0 ≤ room (x (20 + 3 * k)) ∧ 0 ≤ room (x (21 + 3 * k))
  --> land : ∀ k < steps, |1 * (x (20 + 3 * k) * x (21 + 3 * k)) + -1 * (x (21 + 3 * (k + 1)) * x (21 + 3 * (k + 1))) + 0 * (1 * 1) - 0 * (1 * 1)| ≤ eps ∧ |1 * (x (20 + 3 * k) * 1) + 1 * (x (21 + 3 * k) * 1) + 2 * (x (21 + 3 * (k + 1)) * 1) - 4 * (x (20 + 3 * (k + 1)) * 1)| ≤ eps ∧ |2 * (x (22 + 3 * (k + 1)) * 1) + -1 * (x (21 + 3 * (k + 1)) * 1) + 0 * (1 * 1) - 1 * (x (22 + 3 * k) * 1)| ≤ eps
  --> a0 : |-mass * (1 * 1) + -2 * strength * (1 + zeta) * (x 2 * 1) + 0 * (1 * 1) - 2 * strength * (x 20 * 1)| ≤ eps
  --> b0 : |(1 - 2 * zeta) * (x 2 * 1) + 0 * (1 * 1) + 0 * (1 * 1) - 1 * (x 21 * 1)| ≤ eps
  --> an : |-1 * (x 6 * x 6) + 0 * (1 * 1) + 1 * (x (20 + 3 * steps) * 1) - 0 * (1 * 1)| ≤ eps
  --> bn : |-1 * (x 6 * x 6) + 0 * (1 * 1) + 1 * (x (21 + 3 * steps) * 1) - 0 * (1 * 1)| ≤ eps
  --> h7 : |-1 * (x 7 * x 6) + 0 * (1 * 1) + 1 * (1 * 1) - 0 * (1 * 1)| ≤ eps
  --> qn : |-1 * (x (22 + 3 * steps) * x 7) + 0 * (1 * 1) + 1 * (x 6 * 1) - 0 * (1 * 1)| ≤ eps
  --> h8 : |1 * (x 22 * x 7) + 0 * (1 * 1) + 0 * (1 * 1) - 1 * (x 8 * 1)| ≤ eps
  --> h3 : |0 * (1 * 1) + 0 * (1 * 1) + -mass * (1 * 1) - 2 * strength * (x 3 * 1)| ≤ eps
  --> h4 : |0 * (1 * 1) + 0 * (1 * 1) + strength * (1 * 1) - unit * (x 4 * 1)| ≤ eps
  --> h5 : |-1 * (x 5 * x 5) + 0 * (1 * 1) + 2 * (x 4 * 1) - 0 * (1 * 1)| ≤ eps
  --> h9 : |zeta * (x 2 * x 7) + 0 * (1 * 1) + 1 * (x 8 * 1) - 1 * (x 9 * 1)| ≤ eps
  --> h10 : |1 * (x 2 * x 2) + -1 * (x 3 * x 2) + 0 * (1 * 1) - 1 * (x 10 * 1)| ≤ eps
  --> h11 : |1 * (x 10 * x 7) + 0 * (1 * 1) + 0 * (1 * 1) - 1 * (x 11 * 1)| ≤ eps
  --> h12 : |1 * (x 3 * x 9) + 0 * (1 * 1) + 2 * (x 11 * 1) - 3 * (x 12 * 1)| ≤ eps
  --> h13 : |1 * (x 5 * x 12) + 0 * (1 * 1) + 0 * (1 * 1) - 1 * (x 13 * 1)| ≤ eps
  --> h14 : |2 * (x 3 * x 3) + 0 * (1 * 1) + 16 * (x 10 * 1) - 1 * (x 14 * 1)| ≤ eps
  --> h15 : |1 * (x 3 * x 3) + 0 * (1 * 1) + 4 * (x 10 * 1) - 1 * (x 15 * 1)| ≤ eps
  --> h16 : |1 * (x 14 * x 12) + -1 * (x 15 * x 11) + 0 * (1 * 1) - 1 * (x 16 * 1)| ≤ eps
  --> h17 : |-2 * (x 5 * x 16) + 0 * (1 * 1) + 35 * (x 10 * 1) - 35 * (x 17 * 1)| ≤ eps
  --> h18 : |1 * (x 4 * x 17) + 0 * (1 * 1) + 0 * (1 * 1) - 1 * (x 18 * 1)| ≤ eps
  --> hτ : error + |0 * (1 * 1) + 0 * (1 * 1) + 1 * (x 13 * 1) - 1 * (1 * 1)| ≤ 1 / 2
  --> up : error + |0 * (1 * 1) + 0 * (1 * 1) + 1 * (x 18 * 1) - sign * (x 0 * 1)| + 8 * (strength / unit * (x 2 * x 2 - total * x 2) - x 18 + error) * (error + |0 * (1 * 1) + 0 * (1 * 1) + 1 * (x 13 * 1) - 1 * (1 * 1)|) ^ 2 < 1 / 10 ^ places / 2
  --> low : error + |0 * (1 * 1) + 0 * (1 * 1) + 1 * (x 18 * 1) - sign * (x 0 * 1)| < 1 / 10 ^ places / 2
  have eg : strength / unit = coupling := by norm_num [strength, unit, coupling]
  have es : massSq = -2 * coupling * total := by norm_num [total, strength, mass, coupling, massSq]
  have em : mass = -2 * strength * total := by unfold total; /-> ⊢ mass = -2 * strength * (-mass / (2 * strength)) -/ field_simp
  have eu : strength = unit * coupling := by rw [← eg]; /-> ⊢ strength = unit * (strength / unit) -/ field_simp
  rw [eg] at bg up
  --> bg : |coupling| ≤ big
  --> up : … + 8 * (coupling * (x 2 * x 2 - total * x 2) - x 18 + error) * … < 1 / 10 ^ places / 2
  have P {t} := room_pos (t := t) c
  --> P : ∀ {t : ℝ}, 0 ≤ room t → 0 < t ∧ |t| ≤ big ∧ |t⁻¹| ≤ big
  have self {u} (h : |u| ≤ big) : Near 1 u u := Near.self (k := 0) (t := 0) (T := 0)
    ⟨c, ⟨e0, e1⟩, by simp, by simp, by simpa⟩ h
  have C (u : ℝ) (h : |u| ≤ 40 := by norm_num [abs_le]) := self (h.trans c)
  --> C : ∀ (u : ℝ), autoParam (|u| ≤ 40) enclosure._auto_1_15 → Near 1 u u
  have X k (h : k < 23 := by decide) := self (bd k (h.trans_le (Nat.le_add_right _ _)))
  --> X : ∀ (k : ℕ), autoParam (k < 23) enclosure._auto_1_17 → Near 1 (x k) (x k)
  have agm n : ∀ k, k + n = steps → Near (48 * n + 24) (eK (x (20 + 3 * k)) (x (21 + 3 * k))) (x 7) ∧
      Near (48 * n + 24) (eE (x (20 + 3 * k)) (x (21 + 3 * k))) (x (22 + 3 * k) * x 7) := by
    induction n with
    | zero =>
      --> ⊢ ∀ (k : ℕ), k + 0 = steps → Near (48 * 0 + 24) … (x 7) ∧ Near (48 * 0 + 24) … (x (22 + 3 * k) * x 7)
      intro k (hk : k = steps)
      --> k : ℕ;  hk : k = steps
      rw [hk]
      --> ⊢ Near (48 * 0 + 24) (eK (x (20 + 3 * steps)) (x (21 + 3 * steps))) (x 7) ∧ Near (48 * 0 + 24) (eE (x (20 + 3 * steps)) (x (21 + 3 * steps))) (x (22 + 3 * steps) * x 7)
      obtain ⟨ra, rb⟩ := rk steps (by omega)
      --> ra : 0 ≤ room (x (20 + 3 * steps));  rb : 0 ≤ room (x (21 + 3 * steps))
      obtain ⟨K, E⟩ := ((self (P ra).2.1).snap an _ (x 6 * x 6) (f := rfl)).elliptic
        ((self (P rb).2.1).snap bn _ (x 6 * x 6) (f := rfl)) ra rb r66 r66
      --> K : Near (1 + 1 + (1 + 1) + 12) (eK (x (20 + 3 * steps)) (x (21 + 3 * steps))) (eK (x 6 * x 6) (x 6 * x 6))
      --> E : Near (1 + 1 + (1 + 1) + 12) (eE (x (20 + 3 * steps)) (x (21 + 3 * steps))) (eE (x 6 * x 6) (x 6 * x 6))
      have p := (P r6).1
      --> p : 0 < x 6
      have m f : mean f (x 6 * x 6) (x 6 * x 6) = f (x 6) := by
        simp [mean, del, p.le]; /-> ⊢ 2 / Real.pi * (Real.pi / 2 * f (x 6)) = f (x 6) -/ field_simp
      have W := ((C 1).snap h7 1 (x 7 * x 6)).mul (self (P r6).2.2)
      --> W : Near (1 + 1 + 1 + 1) (1 * (x 6)⁻¹) (x 7 * x 6 * (x 6)⁻¹)
      rw [one_mul, mul_inv_cancel_right₀ p.ne'] at W
      --> W : Near (1 + 1 + 1 + 1) (x 6)⁻¹ (x 7)
      rw [show eK (x 6 * x 6) _ = _ from m _] at K
      --> K : Near (1 + 1 + (1 + 1) + 12) (eK (x (20 + 3 * steps)) (x (21 + 3 * steps))) (x 6)⁻¹
      rw [show eE (x 6 * x 6) _ = x 6 from m _] at E
      --> E : Near (1 + 1 + (1 + 1) + 12) (eE (x (20 + 3 * steps)) (x (21 + 3 * steps))) (x 6)
      exact ⟨(K.trans W).mono _, (E.snap qn _ (x (22 + 3 * steps) * x 7) (f := rfl)).mono _⟩
    | succ n ih =>
      --> ih : ∀ (k : ℕ), k + n = steps → Near (48 * n + 24) (eK (x (20 + 3 * k)) (x (21 + 3 * k))) (x 7) ∧ Near (48 * n + 24) (eE (x (20 + 3 * k)) (x (21 + 3 * k))) (x (22 + 3 * k) * x 7)
      --> ⊢ ∀ (k : ℕ), k + (n + 1) = steps → Near (48 * (n + 1) + 24) … (x 7) ∧ Near (48 * (n + 1) + 24) … (x (22 + 3 * k) * x 7)
      intro k hk
      --> k : ℕ;  hk : k + (n + 1) = steps
      obtain ⟨K', E'⟩ := ih (k + 1) (by omega)
      --> K' : Near (48 * n + 24) (eK (x (20 + 3 * (k + 1))) (x (21 + 3 * (k + 1)))) (x 7)
      --> E' : Near (48 * n + 24) (eE (x (20 + 3 * (k + 1))) (x (21 + 3 * (k + 1)))) (x (22 + 3 * (k + 1)) * x 7)
      obtain ⟨ra, rb⟩ := rk k (by omega)
      --> ra : 0 ≤ room (x (20 + 3 * k));  rb : 0 ≤ room (x (21 + 3 * k))
      obtain ⟨ra', rb'⟩ := rk (k + 1) (by omega)
      --> ra' : 0 ≤ room (x (20 + 3 * (k + 1)));  rb' : 0 ≤ room (x (21 + 3 * (k + 1)))
      obtain ⟨l1, l2, l3⟩ := land k (by omega)
      --> l1 : |1 * (x (20 + 3 * k) * x (21 + 3 * k)) + -1 * (x (21 + 3 * (k + 1)) * x (21 + 3 * (k + 1))) + 0 * (1 * 1) - 0 * (1 * 1)| ≤ eps
      --> l2 : |1 * (x (20 + 3 * k) * 1) + 1 * (x (21 + 3 * k) * 1) + 2 * (x (21 + 3 * (k + 1)) * 1) - 4 * (x (20 + 3 * (k + 1)) * 1)| ≤ eps
      --> l3 : |2 * (x (22 + 3 * (k + 1)) * 1) + -1 * (x (21 + 3 * (k + 1)) * 1) + 0 * (1 * 1) - 1 * (x (22 + 3 * k) * 1)| ≤ eps
      have Q := self (bd (22 + 3 * (k + 1)) (by unfold count; /-> ⊢ 22 + 3 * (k + 1) < 23 + 3 * steps -/ omega))
      --> Q : Near 1 (x (22 + 3 * (k + 1))) (x (22 + 3 * (k + 1)))
      generalize x (20 + 3 * k) = α, x (21 + 3 * k) = β, x (20 + 3 * (k + 1)) = a,
        x (21 + 3 * (k + 1)) = b at *
      --> α β a b : ℝ;  K' : Near (48 * n + 24) (eK a b) (x 7)
      --> E' : Near (48 * n + 24) (eE a b) (x (22 + 3 * (k + 1)) * x 7);  ra : 0 ≤ room α;  rb : 0 ≤ room β
      --> ra' : 0 ≤ room a;  rb' : 0 ≤ room b
      --> l1 : |1 * (α * β) + -1 * (b * b) + 0 * (1 * 1) - 0 * (1 * 1)| ≤ eps
      --> l2 : |1 * (α * 1) + 1 * (β * 1) + 2 * (b * 1) - 4 * (a * 1)| ≤ eps
      --> l3 : |2 * (x (22 + 3 * (k + 1)) * 1) + -1 * (b * 1) + 0 * (1 * 1) - 1 * (x (22 + 3 * k) * 1)| ≤ eps
      --> ⊢ Near (48 * (n + 1) + 24) (eK α β) (x 7) ∧ Near (48 * (n + 1) + 24) (eE α β) (x (22 + 3 * k) * x 7)
      obtain ⟨pa, sa, -⟩ := P ra
      --> pa : 0 < α;  sa : |α| ≤ big
      obtain ⟨pb, sb, -⟩ := P rb
      --> pb : 0 < β;  sb : |β| ≤ big
      obtain ⟨a1, a2⟩ := room_iff.1 ra
      --> a1 : big⁻¹ ≤ α;  a2 : α ≤ big
      obtain ⟨b1, b2⟩ := room_iff.1 rb
      --> b1 : big⁻¹ ≤ β;  b2 : β ≤ big
      have p1 : big⁻¹ ≤ √(α * β) := Real.le_sqrt_of_sq_le (by rw [sq]; /-> ⊢ big⁻¹ * big⁻¹ ≤ α * β -/ gcongr)
      have p2 : √(α * β) ≤ big := Real.sqrt_le_iff.2 ⟨by positivity, by rw [sq]; /-> ⊢ α * β ≤ big * big -/ gcongr⟩
      have p := (((self sa).mul (self sb)).snap l1 _ (b * b) (f := rfl)).root (by positivity) rb'
      --> p : Near (1 + 1 + 1 + 1 + 1) (√(α * β)) b
      obtain ⟨K, E⟩ := (((((self sa).add (self sb)).add ((C 2).mul p)).mul (C 4⁻¹)).snap l2
        ((α + β + 2 * √(α * β)) / 4) a 4).elliptic p
        (room_iff.2 ⟨by linarith only [a1, b1, p1], by linarith only [a2, b2, p2]⟩)
        (room_iff.2 ⟨p1, p2⟩) ra' rb'
      --> K : Near (1 + 1 + 1 + (1 + (1 + 1 + 1 + 1 + 1) + 1) + 1 + 1 + 1 + 1 + (1 + 1 + 1 + 1 + 1) + 12) (eK ((α + β + 2 * √(α * β)) / 4) √(α * β)) (eK a b)
      --> E : Near (1 + 1 + 1 + (1 + (1 + 1 + 1 + 1 + 1) + 1) + 1 + 1 + 1 + 1 + (1 + 1 + 1 + 1 + 1) + 12) (eE ((α + β + 2 * √(α * β)) / 4) √(α * β)) (eE a b)
      obtain ⟨eK, eE⟩ := landen pa pb
      --> eK : Boot.eK α β = Boot.eK ((α + β + 2 * √(α * β)) / 4) √(α * β)
      --> eE : Boot.eE α β = 2 * Boot.eE ((α + β + 2 * √(α * β)) / 4) √(α * β) - √(α * β) * Boot.eK α β
      replace K := eK ▸ K.trans K'
      --> K : Near (… + 12 + (48 * n + 24) + 1) (Boot.eK α β) (x 7)
      have := ((((C 2).mul (E.trans E')).mono (48 * n + 62)).plus ((p.mul K).mono _).neg).trans
        (j := 48 * n + 63) (k := 8) (T := x (22 + 3 * k) * x 7) (by
          --> ⊢ Near 8 (2 * (x (22 + 3 * (k + 1)) * x 7) + -(b * x 7)) (x (22 + 3 * k) * x 7)
          convert! ((((C 2).mul Q).add (self (P rb').2.1).neg).snap l3 _ (x (22 + 3 * k))
            (f := rfl)).mul (X 7) using 1; /-> ⊢ 2 * (x (22 + 3 * (k + 1)) * x 7) + -(b * x 7) = (2 * x (22 + 3 * (k + 1)) + -b) * x 7 -/ ring)
      --> this : Near (48 * n + 63 + 8 + 1) (2 * Boot.eE ((α + β + 2 * √(α * β)) / 4) √(α * β) + -(√(α * β) * Boot.eK α β)) (x (22 + 3 * k) * x 7)
      exact ⟨K.mono _, eE ▸ this.mono _⟩
  obtain ⟨K', E'⟩ := agm steps 0 (zero_add _)
  --> K' : Near (48 * steps + 24) (eK (x (20 + 3 * 0)) (x (21 + 3 * 0))) (x 7)
  --> E' : Near (48 * steps + 24) (eE (x (20 + 3 * 0)) (x (21 + 3 * 0))) (x (22 + 3 * 0) * x 7)
  have hζ : zeta = 1 ∨ zeta = 0 := ite_eq_or_eq _ _ _
  obtain ⟨K, E⟩ := ((self (P rα).2.1).snap a0 _ (x 20) (2 * strength) (by linarith only [g1])
    (by rw [alpha, em]; ring) rfl).elliptic ((self (P rβ).2.1).snap b0 _ (x 21) 1 le_rfl
    (by rw [beta]; ring) rfl) rα rβ (rk 0 (by omega)).1 (rk 0 (by omega)).2
  --> K : Near (1 + 1 + (1 + 1) + 12) (eK alpha beta) (eK (x 20) (x 21))
  --> E : Near (1 + 1 + (1 + 1) + 12) (eE alpha beta) (eE (x 20) (x 21))
  replace K := K.trans K'
  --> K : Near (1 + 1 + (1 + 1) + 12 + (48 * steps + 24) + 1) (eK alpha beta) (x 7)
  replace E := (E.trans E').snap h8 _ (x 8) (f := rfl)
  --> E : Near (1 + 1 + (1 + 1) + 12 + (48 * steps + 24) + 1 + 1) (eE alpha beta) (x 8)
  have S := (self bs).snap h3 _ (x 3) (2 * strength) (by linarith only [g1]) (by rw [em]; ring) rfl
  --> S : Near (1 + 1) total (x 3)
  have G := (self bg).snap h4 _ (x 4) unit u1 (by rw [eu]; ring) rfl
  --> G : Near (1 + 1) coupling (x 4)
  have R := (((C 2).mul G).snap h5 _ (x 5 * x 5) (f := rfl)).root (by linarith only [coupling_pos]) r5
  --> R : Near (1 + (1 + 1) + 1 + 1 + 1) (√(2 * coupling)) (x 5)
  have M := (E.add (((C zeta (by rcases hζ with h | h <;> norm_num [h])).mul (X 2)).mul K)).snap h9 _
    (x 9) (f := rfl)
  --> M : Near (1 + 1 + (1 + 1) + 12 + (48 * steps + 24) + 1 + 1 + (1 + 1 + 1 + (1 + 1 + (1 + 1) + 12 + (48 * steps + 24) + 1) + 1) + 1 + 1) (eE alpha beta + zeta * x 2 * eK alpha beta) (x 9)
  set ν := x 2 * x 2 - total * x 2 with hν
  have V := (((X 2).mul (X 2)).add (S.mul (X 2)).neg).snap h10 ν (x 10)
  --> V : Near (1 + 1 + 1 + (1 + 1 + 1 + 1) + 1 + 1) ν (x 10)
  have T := (V.mul K).snap h11 _ (x 11) (f := rfl)
  --> T : Near (1 + 1 + 1 + (1 + 1 + 1 + 1) + 1 + 1 + (1 + 1 + (1 + 1) + 12 + (48 * steps + 24) + 1) + 1 + 1) (ν * eK alpha beta) (x 11)
  set n := (2 * (ν * eK alpha beta) + total * (eE alpha beta + zeta * x 2 * eK alpha beta)) / 3 with hn
  have B := ((((C 2).mul T).add (S.mul M)).mul (C 3⁻¹)).snap h12 n (x 12) 3
  --> B : Near (1 + (1 + 1 + 1 + (1 + 1 + 1 + 1) + 1 + 1 + (1 + 1 + (1 + 1) + 12 + (48 * steps + 24) + 1) + 1 + 1) + 1 + (1 + 1 + (1 + 1 + (1 + 1) + 12 + (48 * steps + 24) + 1 + 1 + (1 + 1 + 1 + (1 + 1 + (1 + 1) + 12 + (48 * steps + 24) + 1) + 1) + 1 + 1) + 1) + 1 + 1 + 1 + 1) n (x 12)
  have Z := ((R.mul B).snap h13 _ (x 13) (f := rfl)).mono (200 * steps + 400)
    (by linarith only [steps.zero_le])
  --> Z : Near (200 * steps + 400) (√(2 * coupling) * n) (x 13)
  have A1 := (((C 16).mul V).add (((C 2).mul S).mul S)).snap h14 _ (x 14) (f := rfl)
  --> A1 : Near (1 + (1 + 1 + 1 + (1 + 1 + 1 + 1) + 1 + 1) + 1 + (1 + (1 + 1) + 1 + (1 + 1) + 1) + 1 + 1) (16 * ν + 2 * total * total) (x 14)
  have A2 := (((C 4).mul V).add (S.mul S)).snap h15 _ (x 15) (f := rfl)
  --> A2 : Near (1 + (1 + 1 + 1 + (1 + 1 + 1 + 1) + 1 + 1) + 1 + (1 + 1 + (1 + 1) + 1) + 1 + 1) (4 * ν + total * total) (x 15)
  set f := (16 * ν + 2 * total * total) * n - (4 * ν + total * total) * (ν * eK alpha beta)
  have J := ((A1.mul B).add (A2.mul T).neg).snap h16 f (x 16)
  have L := ((G.mul ((V.add (((C (2 / 35)).mul R).mul J).neg).snap h17 _ (x 17) 35 (f := rfl))).snap h18
    (coupling * (ν - 2 / 35 * √(2 * coupling) * f)) (x 18)).mono (200 * steps + 400)
    (by linarith only [steps.zero_le])
  --> L : Near (200 * steps + 400) (coupling * (ν - 2 / 35 * √(2 * coupling) * f)) (x 18)
  obtain ⟨i1, i3⟩ := prof_int es hζ (P rβ).1 hl (by rw [alpha]; /-> ⊢ total = total - (1 + zeta) * x 2 + (1 + zeta) * x 2 -/ ring)
    (by rw [beta]; rcases hζ with h | h <;> rw [h] <;> ring) hν hn
  --> i1 : ∫ (x : ℝ), prof (coupling * ν) x = Real.pi * (√(2 * coupling) * n)
  --> i3 : ∫ (x : ℝ), prof (coupling * ν) x ^ 3 = 3 * Real.pi * (coupling * (2 / 35 * √(2 * coupling) * ((16 * ν + 2 * total * total) * n - (4 * ν + total * total) * (ν * eK alpha beta))))
  simp only [zero_add, one_mul, mul_one] at hτ up low
  --> hτ : error + |x 13 - 1| ≤ 1 / 2
  --> up : error + |x 18 - sign * x 0| + 8 * (coupling * ν - x 18 + error) * (error + |x 13 - 1|) ^ 2 < 1 / 10 ^ places / 2
  --> low : error + |x 18 - sign * x 0| < 1 / 10 ^ places / 2
  obtain ⟨lo, hi⟩ := sandwich (L := coupling * (ν - 2 / 35 * √(2 * coupling) * f)) i1
    (i3.trans (by ring)) ((abs_sub_le _ (x 13) _).trans (add_le_add (show _ ≤ error from Z.d) le_rfl)) hτ
  --> lo : ∀ a < coupling * (ν - 2 / 35 * √(2 * coupling) * f), Claim a
  --> hi : ∀ (b : ℝ), Claim b → b ≤ coupling * (ν - 2 / 35 * √(2 * coupling) * f) + 8 * (coupling * ν - coupling * (ν - 2 / 35 * √(2 * coupling) * f)) * (error + |x 13 - 1|) ^ 2
  obtain ⟨L1, L2⟩ := abs_le.1 (show _ ≤ error from L.d)
  --> L1 : -error ≤ coupling * (ν - 2 / 35 * √(2 * coupling) * f) - x 18
  --> L2 : coupling * (ν - 2 / 35 * √(2 * coupling) * f) - x 18 ≤ error
  obtain ⟨m1, m2⟩ := abs_le.1 (le_refl |x 18 - sign * x 0|)
  --> m1 : -|x 18 - sign * x 0| ≤ x 18 - sign * x 0;  m2 : x 18 - sign * x 0 ≤ |x 18 - sign * x 0|
  refine ⟨lo _ (by linarith only [L1, m1, low]), fun H => (hi _ H).not_gt ?_⟩
  --> H : Claim (sign * x 0 + 1 / 10 ^ places / 2)
  --> ⊢ coupling * (ν - 2 / 35 * √(2 * coupling) * f) + 8 * (coupling * ν - coupling * (ν - 2 / 35 * √(2 * coupling) * f)) * (error + |x 13 - 1|) ^ 2 < sign * x 0 + 1 / 10 ^ places / 2
  linarith only [L2, m2, up, mul_le_mul_of_nonneg_right L1 (sq_nonneg (error + |x 13 - 1|))]

def leaf (n : ℕ) [n.AtLeastTwo] : {m : ℕ // (OfNat.ofNat n : ℝ) = m} := ⟨n, rfl⟩

def node {c : Prop} [Decidable c] (p : {m : ℕ // a = m}) (q : {m : ℕ // b = m}) :
    {m : ℕ // (if c then a else b) = m} :=
  ⟨if c then p.1 else q.1, by split_ifs; /-> h✝ : c  ⊢ a = ↑↑p -/ exacts [p.2, q.2]⟩

def chunk (i : ℕ) : {m : ℕ // digit i = m} := by
  delta digit
  repeat' with_reducible first | apply node | exact leaf _

def whole (n : ℕ) : ℕ := n.rec 0 fun i w => w * 10 ^ width + ((chunk i).1 - 10 ^ width)

/-- The decimals `m / 10 ^ e` and `n / 10 ^ e` are adjacent, and have the midpoint `x 0`. -/
def Adjacent (m n e : ℕ) : Prop := e = places ∧ n = m + 1 ∧
  (List.range size).all (fun i => (10 ^ width).ble (chunk i).1) = true ∧
  whole size * 10 ^ width * (2 * 10 ^ e) = (2 * m + 1) * (10 ^ width) ^ size
deriving Decidable

lemma Adjacent.eq {m n e : ℕ} (h : Adjacent m n e) :
    (OfScientific.ofScientific m true e : ℝ) = x 0 - 1 / 10 ^ places / 2 ∧
    (OfScientific.ofScientific n true e : ℝ) = x 0 + 1 / 10 ^ places / 2 := by
  obtain ⟨he, rfl, h1, h2⟩ := h
  --> he : e = places;  h1 : ((List.range size).all fun i => (10 ^ width).ble ↑(chunk i)) = true
  --> h2 : whole size * 10 ^ width * (2 * 10 ^ e) = (2 * m + 1) * (10 ^ width) ^ size
  --> ⊢ … ∧ OfScientific.ofScientific (m + 1) true e = x 0 + 1 / 10 ^ places / 2
  have p := base_pos
  --> p : 0 < base
  have eb : (10 : ℝ) ^ width = base := rfl
  simp only [List.all_eq_true, List.mem_range, Nat.ble_eq] at h1
  --> h1 : ∀ x < size, 10 ^ width ≤ ↑(chunk x)
  have w n (hn : n ≤ size) : whole n * base = (∑ i ∈ range n, limb 0 i * scale i) * base ^ n := by
    induction n with
    --> hn : 0 ≤ size  ⊢ ↑(whole 0) * base = (∑ i ∈ range 0, limb 0 i * scale i) * base ^ 0
    | zero => simp [whole]
    | succ n ih =>
      --> ih : n ≤ size → ↑(whole n) * base = (∑ i ∈ range n, limb 0 i * scale i) * base ^ n;  hn : n + 1 ≤ size
      --> ⊢ ↑(whole (n + 1)) * base = (∑ i ∈ range (n + 1), limb 0 i * scale i) * base ^ (n + 1)
      rw [show whole (n + 1) = whole n * 10 ^ width + ((chunk n).1 - 10 ^ width) from rfl,
        Nat.cast_add, Nat.cast_sub (h1 n hn), ← (chunk n).2, Nat.cast_mul, Nat.cast_pow,
        Nat.cast_ofNat, eb, ih (by omega), sum_range_succ, limb, if_pos rfl, scale]
      --> ⊢ ((∑ i ∈ range n, limb 0 i * scale i) * base ^ n + (digit n - base)) * base = (∑ x ∈ range n, limb 0 x * scale x + (digit n - base) * (1 / base ^ n)) * base ^ (n + 1)
      field_simp; /-> ⊢ base ^ n * base * ((∑ x ∈ range n, limb 0 x * scale x) * base ^ n + (digit n - base)) = ((∑ x ∈ range n, limb 0 x * scale x) * base ^ n + (digit n - base)) * base ^ (n + 1) -/ ring
  replace h2 := congrArg (Nat.cast (R := ℝ)) h2
  --> h2 : ↑(whole size * 10 ^ width * (2 * 10 ^ e)) = ↑((2 * m + 1) * (10 ^ width) ^ size)
  push_cast at h2
  --> h2 : ↑(whole size) * 10 ^ width * (2 * 10 ^ e) = (2 * ↑m + 1) * (10 ^ width) ^ size
  rw [eb, w _ le_rfl, mul_right_comm, ← x, mul_left_inj' (by positivity)] at h2
  --> h2 : x 0 * (2 * 10 ^ e) = 2 * ↑m + 1
  have k m : (OfScientific.ofScientific m true e : ℝ) = m / 10 ^ e := by
    rw [← Rat.cast_ofScientific, ← Rat.ofScientific_eq_ofScientific, Rat.ofScientific_true_def,
      Rat.mkRat_eq_div]; push_cast; /-> ⊢ ↑(OfNat.ofNat m) / 10 ^ OfNat.ofNat e = ↑m / 10 ^ e -/ rfl
  rw [k, k, ← he]; push_cast
  --> ⊢ ↑m / 10 ^ e = x 0 - 1 / 10 ^ e / 2 ∧ (↑m + 1) / 10 ^ e = x 0 + 1 / 10 ^ e / 2
  constructor <;> field_simp <;> linarith

theorem negative {m n e : ℕ} (h : Adjacent m n e) (s : sign = -1) (F : Facts) :
    Claim (-OfScientific.ofScientific n true e) ∧ ¬Claim (-OfScientific.ofScientific m true e) := by
  rw [h.eq.1, h.eq.2, neg_add', neg_sub', sub_neg_eq_add, ← neg_one_mul, ← s]
  --> ⊢ Claim (sign * x 0 - 1 / 10 ^ places / 2) ∧ ¬Claim (sign * x 0 + 1 / 10 ^ places / 2)
  exact enclosure F

theorem positive {m n e : ℕ} (h : Adjacent m n e) (s : sign = 1) (F : Facts) :
    Claim (OfScientific.ofScientific m true e) ∧ ¬Claim (OfScientific.ofScientific n true e) := by
  simpa only [h.eq.1, h.eq.2, s, one_mul] using enclosure F

end Boot
end

theorem main : Facts → Claim (-0.114558779184712265106312…(990000 characters)) ∧ ¬Claim (-0.114558779184712265106312…(990000 characters)) :=
  Boot.negative (by decide +kernel) rfl
```
